# Müller energy of CH₂BBe₂: bounds proved in Lean

## Problem

I want rigorous lower and upper bounds on the Müller energy of a model transition state for passing a hydrogen atom from BH to CHBe₂, in hartree. The functional is Hartree-Fock's, with the density matrix in its exchange term replaced by its operator square root. I mean the infimum over all one-electron density matrices that are the same for both spins, with occupations between 0 and 1 that add up to 21. The model is nonrelativistic, with no basis set. The nuclei are fixed points, and the energy includes their repulsion. The Lean file below gives their positions in bohr.

## Result

The exact value is between -97.3205 and -93.8875. The bounds differ by 3.5% of the size of the lower one.

## The claim in Lean 4

```lean
import Mathlib

open MeasureTheory

abbrev Space := EuclideanSpace ℝ (Fin 3)

/-- `N` quantum particles: their masses, their potential energy, and a condition on their wave function. -/
structure Particles (N : ℕ) where
  mass : Fin N → ℝ
  potential : (Fin N → Space) → ℝ
  Allowed : ((Fin N → Space) → ℝ) → Prop

def Particles.IsState {N : ℕ} (S : Particles N) (ψ : (Fin N → Space) → ℝ) : Prop :=
  ContDiff ℝ (⊤ : ℕ∞) ψ ∧ HasCompactSupport ψ ∧ S.Allowed ψ ∧ ∫ x, ψ x ^ 2 = 1

noncomputable def kinetic {N : ℕ} (mass : Fin N → ℝ) (ψ : (Fin N → Space) → ℝ)
    (x : Fin N → Space) : ℝ :=
  ∑ i, ∑ k, fderiv ℝ ψ x (Pi.single i (EuclideanSpace.single k 1)) ^ 2 / (2 * mass i)

noncomputable def Particles.energy {N : ℕ} (S : Particles N) (ψ : (Fin N → Space) → ℝ) : ℝ :=
  ∫ x, (kinetic S.mass ψ x + S.potential x * ψ x ^ 2)

noncomputable def Particles.groundEnergy {N : ℕ} (S : Particles N) : ℝ :=
  sInf (S.energy '' {ψ | S.IsState ψ})

/-- The Pauli principle for electrons, of which the first `up` have spin up and the rest spin down. -/
def Pauli {N : ℕ} (up : ℕ) (ψ : (Fin N → Space) → ℝ) : Prop :=
  ∀ i j : Fin N, i ≠ j → (i.val < up ↔ j.val < up) → ∀ x, ψ (x ∘ Equiv.swap i j) = -ψ x

/-- The Coulomb energy of electrons at `x`, among nuclei given as (charge, position). -/
noncomputable def coulomb {N : ℕ} (nuclei : List (ℝ × Space)) (x : Fin N → Space) : ℝ :=
  ∑ i, ((∑ j ∈ Finset.Iio i, 1 / ‖x i - x j‖) - (nuclei.map fun n => n.1 / ‖x i - n.2‖).sum)

/-- The Coulomb repulsion of the nuclei, with each pair counted once. -/
noncomputable def nuclearRepulsion : List (ℝ × Space) → ℝ
  | [] => 0
  | n :: rest => (rest.map fun m => n.1 * m.1 / ‖n.2 - m.2‖).sum + nuclearRepulsion rest

/-- `N` electrons, `up` of them with spin up, among fixed nuclei. -/
noncomputable def molecule (N up : ℕ) (nuclei : List (ℝ × Space)) : Particles N where
  mass _ := 1
  potential x := coulomb nuclei x + nuclearRepulsion nuclei
  Allowed := Pauli up

/-- The same particles, with a further condition on their wave function. -/
def Particles.restrict {N : ℕ} (S : Particles N) (P : ((Fin N → Space) → ℝ) → Prop) : Particles N :=
  { S with Allowed := fun ψ => S.Allowed ψ ∧ P ψ }

/-- The same particles, with `V` added to their potential energy. -/
def Particles.perturb {N : ℕ} (S : Particles N) (V : (Fin N → Space) → ℝ) : Particles N :=
  { S with potential := fun x => S.potential x + V x }

/-- The energy levels, by the min-max principle. They are counted from 0, with multiplicity. -/
noncomputable def Particles.level {N : ℕ} (S : Particles N) (k : ℕ) : ℝ :=
  sInf {E | ∃ ψ : Fin (k + 1) → (Fin N → Space) → ℝ, ∀ c : Fin (k + 1) → ℝ, ∑ a, c a ^ 2 = 1 →
    S.IsState (∑ a, c a • ψ a) ∧ S.energy (∑ a, c a • ψ a) ≤ E}

noncomputable def mean {N : ℕ} (f ψ : (Fin N → Space) → ℝ) : ℝ :=
  ∫ x, f x * ψ x ^ 2

/-- The value of `A` in the ground state, or its least value if there are several: the lower limit of
`A ψ` as the energy of `ψ` tends to the lowest. -/
noncomputable def Particles.groundValue {N : ℕ} (S : Particles N) (A : ((Fin N → Space) → ℝ) → ℝ) : ℝ :=
  sSup {a | ∃ ε > 0, ∀ ψ, S.IsState ψ → S.energy ψ ≤ S.groundEnergy + ε → a ≤ A ψ}

noncomputable def gradientEnergy (φ : Space → ℝ) : ℝ :=
  ∫ r, ∑ k, fderiv ℝ φ r (EuclideanSpace.single k 1) ^ 2 / 2

noncomputable def selfRepulsion (ρ : Space → ℝ) : ℝ :=
  (∫ r, ∫ r', ρ r * ρ r' / ‖r - r'‖) / 2

/-- The classical Coulomb energy of the nuclei and of electrons with the density `ρ`. -/
noncomputable def electrostatic (nuclei : List (ℝ × Space)) (ρ : Space → ℝ) : ℝ :=
  nuclearRepulsion nuclei + selfRepulsion ρ - ∫ r, (nuclei.map fun n => n.1 / ‖r - n.2‖).sum * ρ r

def AreOrbitals {n : ℕ} (φ : Fin n → Space → ℝ) : Prop :=
  (∀ i, ContDiff ℝ (⊤ : ℕ∞) (φ i) ∧ HasCompactSupport (φ i)) ∧
    ∀ i j, ∫ r, φ i r * φ j r = if i = j then 1 else 0

/-- `N` electrons, with `w i` of each spin in the orbital `φ i`. -/
def IsDensityMatrix {n : ℕ} (N : ℕ) (w : Fin n → ℝ) (φ : Fin n → Space → ℝ) : Prop :=
  AreOrbitals φ ∧ (∀ i, 0 ≤ w i ∧ w i ≤ 1) ∧ 2 * ∑ i, w i = N

noncomputable def hartree {n : ℕ} (nuclei : List (ℝ × Space)) (w : Fin n → ℝ)
    (φ : Fin n → Space → ℝ) : ℝ :=
  2 * (∑ i, w i * gradientEnergy (φ i)) + electrostatic nuclei fun r => 2 * ∑ i, w i * φ i r ^ 2

noncomputable def muller {n : ℕ} (nuclei : List (ℝ × Space)) (w : Fin n → ℝ)
    (φ : Fin n → Space → ℝ) : ℝ :=
  hartree nuclei w φ - 2 * ∑ i, ∑ j, √(w i * w j) * selfRepulsion (φ i * φ j)

noncomputable def nuclei : List (ℝ × Space) :=
  [(5, !₂[-6.515, -0.369, 0]), (1, !₂[-3.622, -0.006, 0]), (4, !₂[4.838, -1.571, 0]),
   (6, !₂[2.603, 0.665, 0]), (4, !₂[-0.531, 0.381, 0]), (1, !₂[3.353, 2.617, 0])]

noncomputable def quantity : ℝ :=
  sInf {E | ∃ (n : ℕ) (w : Fin n → ℝ) (φ : Fin n → Space → ℝ),
    IsDensityMatrix 21 w φ ∧ E = muller nuclei w φ}

def Claim (bound : ℝ) : Prop :=
  bound ≤ quantity
```

## Numerical facts

These assertions were checked in ball arithmetic. The proof assumes them, as the proposition `Facts` about exact real numbers, with their definitions in the namespace `Numerics`. A body of `...` stands for an array in the certificate.

```python
# Left out here: 59 repetitive lines, which define qm_gauss_derivative, qm_gauss_coefficient, qm_boys_down, qm_hermite_coulomb, qm_cell, qm_below_gaussian, qm_below_shell, qm_below_soft, qm_below_power, qm_below_poles, qm_oscillator, dn.

def dg(i: Nat, k: Nat) -> Real: ...
NT = dn(0)
@table(NT)
def ex(i: Nat) -> Real:
    return 0 if i == 0 else max(dg(i, 0), 1/1048576)
@table(NT, 3)
def ce(i: Nat, k: Nat) -> Real:
    return dg(i, k+1)/1000
def dv(i: Nat, j: Nat) -> Real:
    return 0 if j == 0 else ex(j)/(ex(i)+ex(j))
@table(NT, NT)
def pe(i: Nat, j: Nat) -> Real:
    return ex(i)+ex(j)
@table(NT, NT, 3)
def pc(i: Nat, j: Nat, k: Nat) -> Real:
    return ce(i, k)+dv(i, j)*(ce(j, k)-ce(i, k))
@table(NT, NT)
def pk(i: Nat, j: Nat) -> Real:
    return exp(-(ex(i)*dv(i, j))*sum((ce(i, k)-ce(j, k))**2 for k in range(3)))
def vol(p: Real) -> Real:
    return sqrt(pi/p)**3
sp2 = sqrt(pi)/2
def erq(r: Real) -> Real:
    return sp2*erf(r)/r
tiny = 0.0000000000000001
def f0(x: Real) -> Real:
    return erq(sqrt(x)) if tiny < x else boys(0, x)
cp2 = pi*sp2
def cou(p: Real, q: Real, d: Real) -> Real:
    s = p+q
    m = p*q
    return cp2/(m*sqrt(s))*f0(m/s*d)
def er(a: Nat, b: Nat, c: Nat, d: Nat) -> Real:
    return pk(a, b)*pk(c, d)*cou(pe(a, b), pe(c, d), sum((pc(a, b, k)-pc(c, d, k))**2 for k in range(3)))
def o4(a: Nat, b: Nat, c: Nat, d: Nat) -> Real:
    s = pe(a, b)+pe(c, d)
    return pk(a, b)*pk(c, d)*exp(-(pe(a, b)*(pe(c, d)/s))*sum((pc(a, b, k)-pc(c, d, k))**2 for k in range(3)))*vol(s)
def mo(a: Nat, b: Nat, c: Nat, d: Nat, k: Nat, l: Nat) -> Real:
    s = pe(a, b)+pe(c, d)
    def u(i: Nat, m: Nat) -> Real:
        return 2*ex(i)*(ce(i, m)-(pc(a, b, m)+pe(c, d)/s*(pc(c, d, m)-pc(a, b, m)))) if m < 3 else 1
    return o4(a, b, c, d)*(u(a, k)*u(b, l)+(2*ex(a)*ex(b)/s if k < 3 and k == l else 0))
def ov(a: Nat, b: Nat) -> Real:
    return o4(a, b, 0, 0)
def ki(a: Nat, b: Nat) -> Real:
    return sum(mo(a, b, 0, 0, k, k) for k in range(3))
def nu(a: Nat, b: Nat, x: Real, y: Real) -> Real:
    return pk(a, b)*(2*pi/pe(a, b)*f0(pe(a, b)*((pc(a, b, 0)-x)**2+(pc(a, b, 1)-y)**2+pc(a, b, 2)**2)))
pi3 = pi**3
def gem(m: Real, s: Real, d: Real, t: Real) -> Real:
    D = m+t*s
    return pi3/(D*sqrt(D))*exp(d*t/D)
def ee(a: Nat, b: Nat, c: Nat, d: Nat, t: Real, u: Real) -> Real:
    p = ex(a)+t
    q = ex(c)+u
    m1 = ex(a)*(t/p)
    m2 = ex(c)*(u/q)
    s1 = pe(b, d)+m1
    s = s1+m2
    @table(3)
    def P(k: Nat) -> Real:
        return pc(b, d, k)+m1/s1*(ce(a, k)-pc(b, d, k))
    l = t/p-u/q
    h = s/(s+p*q/(p+q)*l**2)
    return pk(b, d)*exp(-(pe(b, d)*(m1/s1))*sum((pc(b, d, k)-ce(a, k))**2 for k in range(3)))*exp(-(s1*(m2/s))*sum((P(k)-ce(c, k))**2 for k in range(3)))*(cp2/(p*q*sqrt(p+q)))*(vol(s)*sqrt(h)*f0(p*q/(p+q)*h*sum((l*(P(k)+m2/s*(ce(c, k)-P(k)))+((1-t/p)*ce(a, k)-(1-u/q)*ce(c, k)))**2 for k in range(3))))

UO = dn(1)
UN = dn(2)
def uc(i: Nat, a: Nat) -> Real: ...
def nz(s: Nat) -> Real:
    return 5 if s == 0 else 1 if s == 1 else 4 if s == 2 else 6 if s == 3 else 4 if s == 4 else 1
def nx(s: Nat) -> Real:
    return -6515 if s == 0 else -3622 if s == 1 else 4838 if s == 2 else 2603 if s == 3 else -531 if s == 4 else 3353
def ny(s: Nat) -> Real:
    return -369 if s == 0 else -6 if s == 1 else -1571 if s == 2 else 665 if s == 3 else 381 if s == 4 else 2617
enn = sum(sum(nz(s)*nz(t)/sqrt((nx(s)/1000-nx(t)/1000)**2+(ny(s)/1000-ny(t)/1000)**2) for s in range(t)) for t in range(6))
@table(2, UN, UN)
def um(t: Nat, a: Nat, b: Nat) -> Real:
    return ov(UO+a+1, UO+b+1) if t == 0 else ki(UO+a+1, UO+b+1)-2*sum(nz(s)*nu(UO+a+1, UO+b+1, nx(s)/1000, ny(s)/1000) for s in range(6))
@table(2, UN, UN)
def u1(t: Nat, a: Nat, j: Nat) -> Real:
    return sum(um(t, a, b)*uc(j, b) for b in range(UN))
@table(2, UN, UN)
def us(t: Nat, i: Nat, j: Nat) -> Real:
    return sum(uc(i, a)*u1(t, a, j) for a in range(UN))
@table(UN, UN)
def u2(i: Nat, b: Nat) -> Real:
    return sum(us(0, i, j)*uc(j, b) for j in range(UN))
@table(UN, UN)
def uP(a: Nat, b: Nat) -> Real:
    return sum(uc(i, a)*u2(i, b) for i in range(UN))
@table(UN, UN)
def uG(a: Nat, b: Nat) -> Real:
    return sum(uc(i, a)*uc(i, b) for i in range(UN))
uk = 21/2/sum(sum(us(0, i, j)*us(0, i, j) for j in range(UN)) for i in range(UN))
@table(UN, UN)
def uQ(a: Nat, b: Nat) -> Real:
    return uP(a, b)+uP(b, a)
def ut(a: Nat, b: Nat, c: Nat, d: Nat) -> Real:
    return (uk*uQ(a, b)*uQ(c, d)-uG(a, c)*uG(b, d)-uG(a, d)*uG(b, c))*er(UO+a+1, UO+b+1, UO+c+1, UO+d+1)
@table(UN, UN)
def uR(a: Nat, c: Nat) -> Real:
    return sum((1 if a == b else 2)*sum((1 if c == d else 2)*ut(a, b, c, d) for d in range(c+1)) for b in range(a+1)) if c < a+1 else 0
assert 0 < uk
assert all(sum(abs(us(0, i, j)) for j in range(UN)) < 2*us(0, i, i) and sqrt(uk)*sum(abs(us(0, i, j)) for j in range(UN)) < 1 for i in range(UN))
upper = enn+uk*(sum(sum(us(0, i, j)*us(1, i, j) for j in range(UN)) for i in range(UN))+2*pi*sum(sum((1 if a == c else 2)*uR(a, c) for c in range(a+1)) for a in range(UN)))

def tn(c: Nat) -> Nat: ...
def kid(c: Nat, b: Nat) -> Nat: ...
def tax(c: Nat, b: Nat) -> Nat: ...
def blo(c: Nat, b: Nat, k: Nat) -> Real: ...
def bhi(c: Nat, b: Nat, k: Nat) -> Real: ...
assert all(0 < tn(c) and all(blo(c, 0, k) <= -200 and 200 <= bhi(c, 0, k) for k in range(3)) for c in range(3))
assert all(all(all(kid(c, b) == 0 or (b < kid(c, b) and kid(c, b)+1 < tn(c) and blo(c, kid(c, b), k) == blo(c, b, k) and bhi(c, kid(c, b)+1, k) == bhi(c, b, k) and blo(c, kid(c, b)+1, tax(c, b)) == bhi(c, kid(c, b), tax(c, b)) and (k == tax(c, b) or (bhi(c, kid(c, b), k) == bhi(c, b, k) and blo(c, kid(c, b)+1, k) == blo(c, b, k)))) for k in range(3)) for b in range(tn(c))) for c in range(3))
def gx(c: Nat, b: Nat, k: Nat, i: Nat) -> Real:
    return blo(c, b, k)+i*(bhi(c, b, k)-blo(c, b, k))/8
def gap(c: Nat, b: Nat, k: Nat, j: Nat) -> Real:
    return max(0, max(0 if blo(c, b, k) <= -200 else blo(c, b, k)-ce(j, k), 0 if 200 <= bhi(c, b, k) else ce(j, k)-bhi(c, b, k)))
def top(c: Nat, b: Nat, j: Nat) -> Real:
    return exp(-ex(j)*sum(gap(c, b, k, j)**2 for k in range(3)))
def clo(a: Real, p: Real, q: Real) -> Real:
    return exp(-a*(p**2+q**2)/2)*(1+a*(q**2-p**2)/2) if abs(a*(q**2-p**2)) < 2 else 0
def chi(a: Real, p: Real, q: Real) -> Real:
    return exp(a*((p-q)**2/4-p**2)) if a*(p-q)**2 < 2 else exp(-a*max(0, max(min(p, q), -max(p, q)))**2)
def node(s: Real, c: Nat, b: Nat, k: Nat, i: Nat, j: Nat) -> Real:
    a = ex(j)
    p = gx(c, b, k, i)-ce(j, k)
    l = gx(c, b, k, i-1)-ce(j, k)
    r = gx(c, b, k, i+1)-ce(j, k)
    return 1 if j == 0 else max(exp(-a*min(p, 0)**2) if i == 0 and blo(c, b, k) <= -200 else exp(-a*max(p, 0)**2) if i == 8 and 200 <= bhi(c, b, k) else 0, max(chi(a, p, l), chi(a, p, r))) if s < 0 else (0 if (i == 0 and blo(c, b, k) <= -200) or (i == 8 and 200 <= bhi(c, b, k)) else min(clo(a, p, l), clo(a, p, r)))

NM = dn(3)
NJ = dn(4)
NB = dn(5)
NC = dn(6)
def par(i: Nat) -> Real: ...
def dco(s: Nat, m: Nat) -> Real: ...
def rc(s: Nat, m: Nat) -> Real: ...
def fc(j: Nat) -> Real: ...
def hid(t: Nat, i: Nat) -> Real: ...
def pack(i: Nat, j: Nat) -> Nat:
    return i*(i+1)//2+j if j < i else j*(j+1)//2+i
# Weights: 0 one, 1 broad attraction plus v, 2 v, 3 theta, 4 tight attraction, 5 dual Hartree potential.
@table(6, NM)
def co(s: Nat, m: Nat) -> Real:
    return (1 if m == 0 else 0) if s == 0 else 2*sum(nz(t)*rc(t, m) for t in range(6))-dco(4, m)-dco(5, m)+dco(2, m) if s == 1 else dco(s, m)
@table(2, NJ+1)
def ck(c: Nat, j: Nat) -> Real:
    return fc(j)-(co(1, j)+5*co(4, j) if j < NM else 0) if c == 0 else -(0 if j == 0 else fc(j)/(2*ex(j)))-(co(3, j) if j < NM else 0)
assert all(0 < par(i) for i in range(8)) and NM <= NJ+1 and NC <= NB and fc(0) == 0 and all(0 < fc(j+1) for j in range(NJ)) and all(0 <= co(4, m) for m in range(NM))
def hyp(a: Real, b: Real) -> Real:
    return min(a-1/128, 4*a*b-par(7)**2)
def box(c: Nat, b: Nat) -> Nat:
    @table(NJ+1)
    def f(j: Nat) -> Nat:
        return 0 if abs(ck(c, j))*top(c, b, j) < 1/5001 else 1
    @table(3, 9, NJ+1)
    def t(k: Nat, i: Nat, j: Nat) -> Real:
        return 0 if f(j) == 0 else node(ck(c, j), c, b, k, i, j)
    far = sum(min(ck(c, j), 0)*top(c, b, j) if f(j) == 0 else 0 for j in range(NJ+1))
    @table((NJ+1)//8)
    def w(q: Nat) -> Nat:
        return sum(f(q*8+r) for r in range(8))
    return sum(sum(sum(0 if (par(1)+par(3) if c == 0 else -par(6)) <= far+sum(0 if w(q) == 0 else sum(0 if f(q*8+r) == 0 else ck(c, q*8+r)*t(0, i, q*8+r)*t(1, l, q*8+r)*t(2, m, q*8+r) for r in range(8)) for q in range((NJ+1)//8)) else 1 for m in range(9)) for l in range(9)) for i in range(9))
assert (NJ+1)//8*8 == NJ+1 and all(all(kid(c, b) != 0 or box(c, b) == 0 for b in range(tn(c))) for c in range(2))
def box2(b: Nat) -> Nat:
    @table(2, NM)
    def f(c: Nat, j: Nat) -> Nat:
        return 0 if abs(co(c+2, j))*top(2, b, j) < 1/5001 else 1
    @table(2, 3, 9, NM)
    def t(c: Nat, k: Nat, i: Nat, j: Nat) -> Real:
        return node(co(c+2, j), 2, b, k, i, j)
    @table(2)
    def far(c: Nat) -> Real:
        return sum(min(co(c+2, j), 0)*top(2, b, j) if f(c, j) == 0 else 0 for j in range(NM))
    def sn(c: Nat, i: Nat, l: Nat, m: Nat) -> Real:
        return far(c)+sum(0 if f(c, j) == 0 else co(c+2, j)*t(c, 0, i, j)*t(c, 1, l, j)*t(c, 2, m, j) for j in range(NM))
    return sum(sum(sum(0 if 0 <= hyp(sn(1, i, l, m), sn(0, i, l, m)) else 1 for m in range(9)) for l in range(9)) for i in range(9))
assert all(kid(2, b) != 0 or box2(b) == 0 for b in range(tn(2)))
@table(NB, NB)
def mS(a: Nat, b: Nat) -> Real:
    return ov(NJ+a+1, NJ+b+1)
@table(NB, NB)
def mT(a: Nat, b: Nat) -> Real:
    return ki(NJ+a+1, NJ+b+1)
assert psd(NB, lambda a, b: mT(a, b)+mS(a, b)/2-(tiny if a == b else 0))
@table(2, NB+NB, NB+NB)
def mH(t: Nat, i: Nat, j: Nat) -> Real:
    r = par(2*t)/par(2*t+1)
    return (er(NJ+i+1, 0, NJ+j+1, 0)+r*mS(i, j) if j < NB else (1-r/2)*mS(i, j-NB)) if i < NB else ((1-r/2)*mS(i-NB, j) if j < NB else mT(i-NB, j-NB)+r/4*mS(i-NB, j-NB))
@table(NJ, NB+NB)
def fB(j: Nat, i: Nat) -> Real:
    return er(NJ+i+1, 0, j+1, 0) if i < NB else ov(NJ+(i-NB)+1, j+1)
@table(NJ, NB+NB)
def fX(j: Nat, i: Nat) -> Real:
    return sum(hid(1, pack(i, k))*fB(j, k) for k in range(NB+NB))
@table(NJ, NB+NB)
def fY(j: Nat, i: Nat) -> Real:
    return sum(mH(1, i, k)*fX(j, k) for k in range(NB+NB))-2*fB(j, i)
assert psd(NJ, lambda i, j: (par(2)*vol(ex(i+1))/fc(i+1) if i == j else 0)-er(i+1, 0, j+1, 0)-sum(fX(i, k)*fY(j, k) for k in range(NB+NB)))

def dG0(a: Nat, b: Nat) -> Real: ...
def dD(a: Nat, b: Nat) -> Real: ...
def mG1(a: Nat, b: Nat) -> Real: ...
def mB(a: Nat, b: Nat) -> Real: ...
def mC(a: Nat, b: Nat) -> Real: ...
def dP(s: Nat, i: Nat) -> Real: ...
def hit(i: Nat) -> Real: ...
def hic(i: Nat) -> Real: ...
@table(NB, NB)
def mG0(a: Nat, b: Nat) -> Real:
    return dG0(a, b)+dG0(b, a) if a < NC and b < NC else 0
@table(NB, NB)
def mD(a: Nat, b: Nat) -> Real:
    return dD(a, b) if a < NC and b < NC else 0
def mP(s: Nat, a: Nat, b: Nat) -> Real:
    return dP(s, pack(max(a, b), min(a, b)))
@table(5, NB, NB)
def mV(s: Nat, a: Nat, b: Nat) -> Real:
    return sum(0 if co(s, m) == 0 else co(s, m)*o4(NJ+a+1, NJ+b+1, m, 0) for m in range(NM))
def mo1(k: Nat, l: Nat, a: Nat, b: Nat) -> Real:
    return sum(0 if co(3, m) == 0 else co(3, m)*mo(NJ+a+1, NJ+b+1, m, 0, k, l) for m in range(NM))
def mo2(k: Nat, l: Nat, a: Nat, b: Nat) -> Real:
    return sum(0 if co(3, m) == 0 else co(3, m)*sum(0 if co(3, n) == 0 else co(3, n)*((1 if m == n else 2)*mo(NJ+a+1, NJ+b+1, m, n, k, l)) for n in range(m+1)) for m in range(NM))
# Vector fields: 0 gradient, 1-3 along an axis, 4-6 curls.
def sgn(s: Nat, k: Nat) -> Real:
    return 1 if s == 0 else (1 if s == k+1 else 0) if s < 4 else 1 if k == s % 3 else -1 if k == (s+1) % 3 else 0
def der(s: Nat, k: Nat) -> Nat:
    return k if s == 0 else 3 if s < 4 else (s+1) % 3 if k == s % 3 else s % 3
def kin(i: Nat) -> Nat:
    return 0 if i < NB else (i-NB)//NB+4
@table(4*NB, 4*NB)
def fM0(i: Nat, j: Nat) -> Real:
    return sum(0 if sgn(i//NB, k)*sgn(j//NB, k) == 0 else sgn(i//NB, k)*sgn(j//NB, k)*(mo1(der(i//NB, k), der(j//NB, k), i % NB, j % NB)+1/par(4)*mo2(der(i//NB, k), der(j//NB, k), i % NB, j % NB)) for k in range(3)) if j <= i else 0
@table(4*NB, 4*NB)
def fM(i: Nat, j: Nat) -> Real:
    return fM0(i, j) if j <= i else fM0(j, i)
@table(4*NB, 4*NB)
def fK(i: Nat, j: Nat) -> Real:
    return sum(0 if sgn(kin(i), k)*sgn(j//NB, k) == 0 else sgn(kin(i), k)*sgn(j//NB, k)*mo1(der(kin(i), k), der(j//NB, k), i % NB, j % NB) for k in range(3))
@table(4*NB, 4*NB)
def fH(i: Nat, j: Nat) -> Real:
    return sum(sgn(kin(i), k)*sgn(kin(j), k)*mo(NJ+i % NB+1, NJ+j % NB+1, 0, 0, der(kin(i), k), der(kin(j), k)) for k in range(3))
ND = NB+NB+NC
def ws(i: Nat) -> Nat:
    return 0 if i < NB else 1 if i < NB+NB else 2
@table(ND)
def wa(i: Nat) -> Nat:
    return i if i < NB else i-NB if i < NB+NB else i-(NB+NB)
@table(ND, ND)
def rC0(i: Nat, j: Nat) -> Real:
    return sum(0 if co(ws(i), m) == 0 else co(ws(i), m)*sum(0 if co(ws(j), n) == 0 else co(ws(j), n)*er(NJ+wa(i)+1, m, NJ+wa(j)+1, n) for n in range(NM)) for m in range(NM)) if j <= i else 0
@table(ND, ND)
def rC(i: Nat, j: Nat) -> Real:
    return rC0(i, j) if j <= i else rC0(j, i)
@table(NB+NB, NB)
def La(i: Nat, a: Nat) -> Real:
    return 1 if i == a else 0
@table(NB+NB, NB)
def Lo(i: Nat, a: Nat) -> Real:
    return 0 if i < NB else mG0(a, i-NB)
@table(NB+NB, NB)
def Lq(i: Nat, a: Nat) -> Real:
    return 0 if i < NB else mG1(a, i-NB)
def LD(i: Nat, a: Nat) -> Real:
    return 0 if i < NB else mD(a, i-NB)
def LB(i: Nat, a: Nat) -> Real:
    return 0 if i < NB else mB(a, i-NB)
@table(NB+NB, NB)
def Ll(i: Nat, a: Nat) -> Real:
    return mS(a, i) if i < NB else 0
@table(NB+NB, NB)
def Lb(i: Nat, a: Nat) -> Real:
    return sum((mB(a, b)+mB(b, a))*Ll(i, b) for b in range(NB))
@table(NB+NB, 4*NB)
def Lf(i: Nat, a: Nat) -> Real:
    return La(i, a % NB)-Lo(i, a % NB) if a//NB == 0 else (0 if i < NB else mP(a//NB-1, a % NB, i-NB))
@table(NB+NB, 4*NB)
def Lk(i: Nat, a: Nat) -> Real:
    return sum(fK(a, b)*Lf(i, b) for b in range(4*NB))
@table(NB+NB, 4*NB)
def Lm(i: Nat, a: Nat) -> Real:
    return sum(fM(a, b)*Lf(i, b) for b in range(4*NB))
@table(NB+NB, 4*NB)
def Lx(i: Nat, a: Nat) -> Real:
    return sum(hit(pack(a, b))*Lk(i, b) for b in range(NB)) if a < NB else sum(hic(pack(a-NB, b))*Lk(i, NB+b) for b in range(3*NB))
@table(NB+NB, 4*NB)
def Ly(i: Nat, a: Nat) -> Real:
    return sum(fH(a, b)*Lx(i, b) for b in range(4*NB))-2*Lk(i, a)
@table(NB+NB, ND)
def Lr(i: Nat, a: Nat) -> Real:
    return LD(i, a)+1/2*(LB(i, a)-Lb(i, a)+par(5)*Lq(i, a)+(par(8)-par(5))*La(i, a)-Lx(i, a)) if a < NB else La(i, a-NB) if a < NB+NB else (-1)*Lo(i, a-(NB+NB))
@table(NB+NB, ND)
def Lc(i: Nat, a: Nat) -> Real:
    return sum(rC(a, b)*Lr(i, b) for b in range(ND))
@table(NB+NB, NB+NB)
def Lv(i: Nat, a: Nat) -> Real:
    return Lc(i, a) if a < NB else sum(mV(ws(b), wa(b), a-NB)*Lr(i, b) for b in range(ND))
@table(NB+NB, NB+NB)
def Lu(i: Nat, a: Nat) -> Real:
    return sum(hid(0, pack(a, b))*Lv(i, b) for b in range(NB+NB))
@table(NB+NB, NB+NB)
def Lw(i: Nat, a: Nat) -> Real:
    return sum(mH(0, a, b)*Lu(i, b) for b in range(NB+NB))-2*Lv(i, a)
@table(NB+NB, NB)
def L1(i: Nat, a: Nat) -> Real:
    return sum(mV(2, a, b)*Lo(i, b) for b in range(NB))
@table(NB+NB, NB)
def L2(i: Nat, a: Nat) -> Real:
    return sum(mT(a, b)*Lq(i, b) for b in range(NB))
def blk(i: Nat, j: Nat) -> Real:
    return ((par(8)-par(5))*mT(i, j)-mV(1, i, j)-5/4*mV(4, i, j) if j < NB else 0) if i < NB else (0 if j < NB else mC(i-NB, j-NB))
assert 0 < NM and par(6)+par(2)+par(0)+par(4)+par(5) <= par(8) and psd(NB, lambda a, b: mB(a, b))
assert psd(NB+NB, lambda i, j: blk(i, j)+2*sum(La(i, a)*L1(j, a) for a in range(NB))-sum(Lo(i, a)*L1(j, a) for a in range(NB))+par(5)*(2*sum(La(i, a)*L2(j, a) for a in range(NB))-sum(Lq(i, a)*L2(j, a) for a in range(NB)))+sum(Ll(i, a)*(1/2*Lb(j, a)-2*LD(j, a)-LB(j, a)) for a in range(NB))-sum(Lf(i, a)*Lm(j, a) for a in range(4*NB))-1/par(4)*sum(Lx(i, a)*Ly(j, a) for a in range(4*NB))-1/par(0)*(sum(Lr(i, a)*Lc(j, a) for a in range(ND))+sum(Lu(i, a)*Lw(j, a) for a in range(NB+NB))))

NX = dn(11)
NR = dn(12)
def xe(t: Nat) -> Real: ...
def xw(t: Nat) -> Real: ...
def r0(s: Nat) -> Real: ...
def r2(s: Nat) -> Real: ...
def rm(i: Nat) -> Real: ...
def i0(s: Nat) -> Nat: ...
assert 0 < NR and rm(0) == 0 and rm(NR) == 0 and all(0 < r2(s) for s in range(7)) and par(8)+8*sum(nz(s)*r2(s) for s in range(6))+4*r2(6) <= 1
assert all(ex(i0(s)+1) == 9/64 and dg(i0(s)+1, 1) == nx(s) and dg(i0(s)+1, 2) == ny(s) and dg(i0(s)+1, 3) == 0 and all(rc(s, m) == 0 or (dg(m, 1) == nx(s) and dg(m, 2) == ny(s) and dg(m, 3) == 0) for m in range(NM)) for s in range(6))
def P1(s: Nat, r: Real, R: Real, k: Nat) -> Real:
    return qm_below_poles(r2(s), -1, 4, r, R, k)+qm_below_soft(1, 3/8, 4, r, R, k)+sum(qm_below_gaussian(rc(s, j), ex(j), 4, r, R, k) for j in range(NM))
def P2(r: Real, R: Real, k: Nat) -> Real:
    return qm_below_poles(r2(6), -1, 4, r, R, k)+sum(qm_below_gaussian(xw(j), abs(xe(j)), 4, r, R, k) for j in range(NX))
def P3(r: Real, R: Real, k: Nat) -> Real:
    return qm_below_poles(0, par(7), 4, r, R, k)+sum(qm_below_gaussian(-xw(j), abs(xe(j)), 4, r, R, k) for j in range(NX))
assert all(all(-r0(s) <= P1(s, rm(i), rm(i+1), 0)+sum(min(0, P1(s, rm(i), rm(i+1), k+1)) for k in range(4)) for i in range(NR)) for s in range(6))
assert all(-r0(6) <= P2(rm(i), rm(i+1), 0)+sum(min(0, P2(rm(i), rm(i+1), k+1)) for k in range(4)) for i in range(NR))
assert all(0 <= P3(rm(i), rm(i+1), 0)+sum(min(0, P3(rm(i), rm(i+1), k+1)) for k in range(4)) for i in range(12000)) and all(0 < abs(xe(j)) and 0 <= xw(j) for j in range(NX)) and sum(xw(j)/abs(xe(j)) for j in range(NX)) <= par(7)*rm(12000)
def xi(a: Nat, b: Nat, c: Nat, d: Nat) -> Real:
    m = pe(a, c)*pe(b, d)
    s = pe(a, c)+pe(b, d)
    z = -m*sum((pc(b, d, k)-pc(a, c, k))**2 for k in range(3))
    return pk(a, c)*pk(b, d)*sum(xw(t)*gem(m, s, z, abs(xe(t))) for t in range(NX))
@table(NB, NB)
def RW0(c: Nat, d: Nat) -> Real:
    return sum(sum(0 if mG0(a, b) == 0 else mG0(a, b)*xi(NJ+a+1, NJ+b+1, NJ+c+1, NJ+d+1) for b in range(NC)) for a in range(NC)) if d <= c else 0
def RW(c: Nat, d: Nat) -> Real:
    return RW0(c, d) if d <= c else RW0(d, c)
def te(t: Nat) -> Real:
    return 0 if t == 0 else abs(xe(t-1))
@table(NC, NC, NX+1)
def tc(a: Nat, b: Nat, t: Nat) -> Real:
    return -mD(a, b) if t == 0 else mG0(a, b)*xw(t-1)
RR = sum(sum(sum(0 if tc(a, b, t) == 0 else tc(a, b, t)*sum(sum(sum(0 if tc(c, d, u) == 0 else tc(c, d, u)*ee(NJ+a+1, NJ+b+1, NJ+c+1, NJ+d+1, te(t), te(u)) for u in range(NX+1)) for d in range(NC)) for c in range(NC)) for t in range(NX+1)) for b in range(NC)) for a in range(NC))
hT = sum(co(5, i+1)*sum(ki(i+1, j+1)*co(5, j+1) for j in range(NM-1)) for i in range(NM-1))
def q0(s: Nat) -> Real:
    return nz(s)*(27/512/(pi*sqrt(pi)))
hL = sum(q0(s)*sum(ov(i0(s)+1, j+1)*co(5, j+1) for j in range(NM-1)) for s in range(6))
hC = sum(q0(s)*sum(er(i0(s)+1, 0, i0(t)+1, 0)*q0(t) for t in range(6)) for s in range(6))
cst = co(5, 0)+2*sum(nz(s)*r0(s) for s in range(6))+r0(6)
rest = sum(sum(mC(a, b)*mS(a, b) for b in range(NB)) for a in range(NB))+2*(sum(sum(mG1(a, b)*RW(a, b) for b in range(NB)) for a in range(NB))-sum(sum(mG1(c, d)*sum(sum(mD(a, b)*mS(a, c)*mS(b, d) for b in range(NC)) for a in range(NC)) for d in range(NB)) for c in range(NB)))+1/par(5)*RR-sum(sum(mG0(a, b)*RW(a, b) for b in range(NB)) for a in range(NB))
lower = enn-rest-21/2*cst-hT/(32*pi)-hL/2-2*pi*hC

assert -97.3205 <= show(lower) and show(upper) < -93.8875
```

The certificate's arrays, by value or by size: dn = [1596, 1475, 120, 121, 1263, 212, 36, 0, 0, 0, 0, 17, 12001]; dg: 1596 × 4; uc: 120 × 120; tn = [8359, 7149, 2573]; kid: 3 × 8359; tax: 3 × 8359; blo: 3 × 8359 × 3; bhi: 3 × 8359 × 3; par: 9; dco: 6 × 121; rc: 6 × 121; fc: 1264; hid: 2 × 90100; dG0: 36 × 36; dD: 36 × 36; mG1: 212 × 212; mB: 212 × 212; mC: 212 × 212; dP: 3 × 22578; hit: 22578; hic: 202566; xe: 17; xw: 17; r0: 7; r2: 7; rm: 12002; i0 = [0, 22, 38, 60, 81, 104].

The calls to `show` printed:

```text
[-97.32044691487932166751471 +/- 1.98e-24]
[-93.88756615517231865884913 +/- 9.06e-25]
```

## Proof

Comments that start with `-->` or `/->` are Lean's own output: what is new in the first goal and its hypotheses before the next tactic, apart from very long entries. In them, … is a subterm that hasn't changed since that goal or hypothesis was last shown.

```lean
-- Left out here: 846 repetitive declarations (Config, unit, unitOf, …, ip).
section
noncomputable section
namespace Mu
open QM Real Finset
def wp (V f g : Fn) := ∫ x, V x * (f x * g x)
def TT (f g : Fn) := ∑ k, ip (pd (unit k) f) (pd (unit k) g)
def CC (f g : Fn) := (∫ x, ∫ y, f x * g y / ‖x - y‖) / (4*π)
def lc {ι} (s : Finset ι) (c : ι → ℝ) (F : ι → Fn) : Fn := fun x => ∑ i ∈ s, c i * F i x
variable {f g h u V : Fn} {ι κ : Type} {s : Finset ι} {t : Finset κ} {c : ι → ℝ} {d : κ → ℝ} {F : ι → Fn} {G : κ → Fn}
@[fun_prop] lemma lc_r (h : ∀ i, Rapid (F i)) : Rapid (lc s c F) := by unfold lc; /-> ⊢ Rapid fun x => ∑ i ∈ s, c i * F i x -/ fun_prop
@[fun_prop] lemma lc_t (h : ∀ i, Trial (F i)) : Trial (lc s c F) := by unfold lc; /-> ⊢ Trial fun x => ∑ i ∈ s, c i * F i x -/ fun_prop
@[fun_prop] lemma lc_s (h : ∀ i, Slow (F i)) : Slow (lc s c F) := by unfold lc; /-> ⊢ Slow fun x => ∑ i ∈ s, c i * F i x -/ fun_prop
@[fun_prop] lemma lc_d (h : ∀ i, Differentiable ℝ (F i)) : Differentiable ℝ (lc s c F) := by unfold lc; /-> ⊢ Differentiable ℝ fun x => ∑ i ∈ s, c i * F i x -/ fun_prop
lemma pd_lc (h : ∀ i, Differentiable ℝ (F i)) (v) : pd v (lc s c F) = lc s c fun i => pd v (F i) := by
  ext x; unfold lc; rw [pd_sum _ fun i _ => (h i x).const_mul _]; /-> x : Space  ⊢ ∑ i ∈ s, pd v (fun y => c i * F i y) x = ∑ i ∈ s, c i * (fun i => pd v (F i)) i x -/ simp only [pd_const_mul]
structure Bil (B : Fn → Fn → ℝ) : Prop where
  comm : ∀ {f g}, Rapid f → Rapid g → B f g = B g f
  add : ∀ {f g h}, Rapid f → Rapid g → Rapid h → B (fun x => f x + g x) h = B f h + B g h
  mul : ∀ (c) (f g : Fn), B (fun x => c * f x) g = c * B f g
section
variable {B} (b : Bil B)
include b
lemma Bil.l (hF : ∀ i, Rapid (F i)) (hg : Rapid g) : B (lc s c F) g = ∑ i ∈ s, c i * B (F i) g := by
  classical
  unfold lc
  --> ⊢ B (fun x => ∑ i ∈ s, c i * F i x) g = ∑ i ∈ s, c i * B (F i) g
  induction s using Finset.induction_on with
  --> ⊢ B (fun x => ∑ i ∈ ∅, c i * F i x) g = ∑ i ∈ ∅, c i * B (F i) g
  | empty => simpa using b.mul 0 g g
  --> i : ι;  hi : i ∉ s;  ih : B (fun x => ∑ i ∈ s, c i * F i x) g = ∑ i ∈ s, c i * B (F i) g
  --> ⊢ B (fun x => ∑ i ∈ insert i s, c i * F i x) g = ∑ i ∈ insert i s, c i * B (F i) g
  | insert i s hi ih => simp only [sum_insert hi]; /-> ⊢ B (fun x => c i * F i x + ∑ i ∈ s, c i * F i x) g = c i * B (F i) g + ∑ i ∈ s, c i * B (F i) g -/ rw [b.add (by fun_prop) (by fun_prop) hg, ih, b.mul]
lemma Bil.r (hF : ∀ i, Rapid (F i)) (hg : Rapid g) : B g (lc s c F) = ∑ i ∈ s, B g (F i) * c i := by
  rw [b.comm hg (lc_r hF), b.l hF hg]; /-> ⊢ ∑ i ∈ s, c i * B (F i) g = ∑ i ∈ s, B g (F i) * c i -/ simp only [b.comm hg (hF _), mul_comm]
lemma Bil.lr (hF : ∀ i, Rapid (F i)) (hG : ∀ i, Rapid (G i)) :
    B (lc s c F) (lc t d G) = ∑ i ∈ s, c i * ∑ j ∈ t, B (F i) (G j) * d j := by
  rw [b.l hF (lc_r hG)]; /-> ⊢ ∑ i ∈ s, c i * B (F i) (lc t d G) = ∑ i ∈ s, c i * ∑ j ∈ t, B (F i) (G j) * d j -/ simp only [b.r hG (hF _)]
lemma Bil.sub (hf : Rapid f) (hg : Rapid g) (hh : Rapid h) : B (fun x => f x - g x) h = B f h - B g h := by
  have := b.add (hf.sub hg) hg hh
  --> this : B (fun x => f x - g x + g x) h = B (fun x => f x - g x) h + B g h
  simp at this; /-> this : B (fun x => f x) h = B (fun x => f x - g x) h + B g h -/ linarith
lemma Bil.sq (hf : Rapid f) (hg : Rapid g) (c : ℝ) :
    B (fun x => f x + c * g x) (fun x => f x + c * g x) = B f f + 2*c*B f g + c^2*B g g := by
  have k := hg.const_mul c
  --> k : Rapid fun x => c * g x
  rw [b.add hf k (hf.add k), b.mul, b.comm hf (hf.add k), b.comm hg (hf.add k), b.add hf k hf, b.add hf k hg, b.mul, b.mul, b.comm hg hf]; /-> ⊢ B f f + c * B f g + c * (B f g + c * B g g) = B f f + 2 * c * B f g + c ^ 2 * B g g -/ ring
lemma Bil.sqa (hf : Rapid f) (hg : Rapid g) :
    B (fun x => f x + g x) (fun x => f x + g x) = B f f + 2*B f g + B g g := by simpa using b.sq hf hg 1
lemma Bil.sqs (hf : Rapid f) (hg : Rapid g) :
    B (fun x => f x - g x) (fun x => f x - g x) = B f f - 2*B f g + B g g := by simpa [sub_eq_add_neg] using b.sq hf hg (-1)
lemma Bil.cs (p : ∀ f, 0 ≤ B f f) (hf : Rapid f) (hg : Rapid g) {k : ℝ} (hk : 0 < k) : 2*B f g ≤ k*B g g + B f f/k := by
  have := (p _).trans_eq (b.sq hf hg (-k))
  --> this : 0 ≤ B f f + 2 * -k * B f g + (-k) ^ 2 * B g g
  field_simp; /-> ⊢ 2 * B f g * k ≤ k ^ 2 * B g g + B f f -/ linarith
end
lemma wpB (hV : Weight V) : Bil (wp V) where
  comm _ _ := by simp only [wp, mul_comm]
  add hf hg hh := by simp only [wp, add_mul, mul_add]; /-> ⊢ ∫ (x : Space), V x * (f✝ x * h✝ x) + V x * (g✝ x * h✝ x) = (∫ (x : Space), V x * (f✝ x * h✝ x)) + ∫ (x : Space), V x * (g✝ x * h✝ x) -/ rw [integral_add] <;> fun_prop
  mul c f g := by simp only [wp, ← integral_const_mul]; congr 1; ext; /-> x✝ : Space  ⊢ V x✝ * (c * f x✝ * g x✝) = c * (V x✝ * (f x✝ * g x✝)) -/ ring
lemma wp1 : wp (fun _ => 1) = ip := by ext f g; simp [wp, ip]
lemma ipB : Bil ip := wp1 ▸ wpB (by fun_prop)
lemma ipc (f g) : ip f g = ip g f := by simp only [ip, mul_comm]
lemma TTc (f g) : TT f g = TT g f := sum_congr rfl fun _ _ => ipc _ _
lemma wp0 (h : ∀ x, 0 ≤ V x) (f) : 0 ≤ wp V f f := integral_nonneg fun x => mul_nonneg (h x) (mul_self_nonneg _)
lemma ip0 (f) : 0 ≤ ip f f := integral_nonneg fun _ => mul_self_nonneg _
lemma TT0 (f) : 0 ≤ TT f f := sum_nonneg fun _ _ => ip0 _
lemma wpip : wp V f g = ip (fun x => V x * f x) g := by simp only [wp, ip, mul_assoc]
lemma cint (hf : Rapid f) (hg : Rapid g) : Integrable (fun z : Space × Space => f z.1 * g z.2 / ‖z.1-z.2‖) (volume.prod volume) := by
  convert HermiteGaussian.integrable_pair (K := fun x => 1/‖x‖) (by fun_prop) hf hg using 2; /-> x✝ : Space × Space  ⊢ f x✝.1 * g x✝.2 / ‖x✝.1 - x✝.2‖ = 1 / ‖x✝.1 - x✝.2‖ * (f x✝.1 * g x✝.2) -/ ring
lemma CCB : Bil CC where
  comm hf hg := by unfold CC; rw [integral_integral_swap (cint hf hg)]; congr 2; ext x; congr 1; ext y; /-> x y : Space  ⊢ f✝ y * g✝ x / ‖y - x‖ = g✝ x * f✝ y / ‖x - y‖ -/ rw [norm_sub_rev, mul_comm]
  add hf hg hh := by
    --> ⊢ CC (fun x => f✝ x + g✝ x) h✝ = CC f✝ h✝ + CC g✝ h✝
    simp only [CC, add_mul, add_div]; rw [← add_div]; congr 1
    --> ⊢ ∫ (x : Space) (y : Space), f✝ x * h✝ y / ‖x - y‖ + g✝ x * h✝ y / ‖x - y‖ = (∫ (x : Space) (y : Space), f✝ x * h✝ y / ‖x - y‖) + ∫ (x : Space) (y : Space), g✝ x * h✝ y / ‖x - y‖
    exact integral_integral_add (cint hf hh) (cint hg hh)
  mul c f g := by simp only [CC, mul_assoc, mul_div_assoc, integral_const_mul]
lemma TT_r (hF : ∀ i, Trial (F i)) (dF : ∀ i, Differentiable ℝ (F i)) (hg : Trial g) : TT g (lc s c F) = ∑ i ∈ s, TT g (F i) * c i := by
  simp only [TT, pd_lc dF, sum_mul]; rw [sum_comm]
  --> ⊢ ∑ x, ip (pd (unit x) g) (lc s c fun i => pd (unit x) (F i)) = ∑ y, ∑ x ∈ s, ip (pd (unit y) g) (pd (unit y) (F x)) * c x
  exact sum_congr rfl fun k _ => ipB.r (by intro; fun_prop) (by fun_prop)
lemma TT_l (hF : ∀ i, Trial (F i)) (dF : ∀ i, Differentiable ℝ (F i)) (hg : Trial g) : TT (lc s c F) g = ∑ i ∈ s, c i * TT (F i) g := by
  rw [TTc, TT_r hF dF hg]; /-> ⊢ ∑ i ∈ s, TT g (F i) * c i = ∑ i ∈ s, c i * TT (F i) g -/ simp only [TTc g, mul_comm]
lemma TT_lr {d} (hF : ∀ i, Trial (F i)) (dF : ∀ i, Differentiable ℝ (F i)) : TT (lc s c F) (lc s d F) = ∑ i ∈ s, c i * ∑ j ∈ s, TT (F i) (F j) * d j := by
  rw [TT_l hF dF (lc_t hF)]; /-> ⊢ ∑ i ∈ s, c i * TT (F i) (lc s d F) = ∑ i ∈ s, c i * ∑ j ∈ s, TT (F i) (F j) * d j -/ simp only [TT_r hF dF (hF _)]
lemma TT_sq (hf : Trial f) (hg : Trial g) (df : Differentiable ℝ f) (dg : Differentiable ℝ g) (c : ℝ) :
    TT (fun x => f x + c * g x) (fun x => f x + c * g x) = TT f f + 2*c*TT f g + c^2*TT g g := by
  have this (v) : pd v (fun x => f x + c * g x) = fun x => pd v f x + c * pd v g x := by
    ext x; /-> x : Space  ⊢ pd v (fun x => f x + c * g x) x = pd v f x + c * pd v g x -/ rw [pd_add (df x) ((dg x).const_mul c), pd_const_mul]
  simp only [TT, this, mul_sum, ← sum_add_distrib]
  --> ⊢ (∑ x, ip (fun x_1 => pd (unit x) f x_1 + c * pd (unit x) g x_1) fun x_1 => pd (unit x) f x_1 + c * pd (unit x) g x_1) = ∑ x, (ip (pd (unit x) f) (pd (unit x) f) + 2 * c * ip (pd (unit x) f) (pd (unit x) g) + c ^ 2 * ip (pd (unit x) g) (pd (unit x) g))
  exact sum_congr rfl fun k _ => ipB.sq (by fun_prop) (by fun_prop) c
lemma wgrad (hV : Weight V) (hu : Trial u) : ∫ x, V x * gradSq u x = ∑ k, wp V (pd (unit k) u) (pd (unit k) u) := by
  simp only [gradSq, mul_sum, sq, wp]; rw [integral_finsetSum]; intros; /-> i✝ : Fin 3;  a✝ : i✝ ∈ univ  ⊢ Integrable (fun x => V x * (pd (unit i✝) u x * pd (unit i✝) u x)) volume -/ fun_prop
lemma TTg (hu : Trial u) : ∫ x, gradSq u x = TT u u := by simpa [wp1, TT] using wgrad (V := fun _ => 1) (by fun_prop) hu
lemma wp_mono {W : Fn} (hV : Weight V) (hW : Weight W) (hu : Rapid u) (y : Space) (h : ∀ x, x ≠ y → V x ≤ W x) : wp V u u ≤ wp W u u :=
  integral_mono_ae (by fun_prop) (by fun_prop) ((volume.ae_ne y).mono fun x hx => mul_le_mul_of_nonneg_right (h x hx) (mul_self_nonneg _))
lemma wp_add {W : Fn} (hV : Weight V) (hW : Weight W) (hf : Rapid f) (hg : Rapid g) : wp (fun x => V x + W x) f g = wp V f g + wp W f g := by
  simp only [wp, add_mul]; /-> ⊢ ∫ (x : Space), V x * (f x * g x) + W x * (f x * g x) = (∫ (x : Space), V x * (f x * g x)) + ∫ (x : Space), W x * (f x * g x) -/ rw [integral_add] <;> fun_prop
lemma wp_mul (c : ℝ) : wp (fun x => c * V x) f g = c * wp V f g := by simp only [wp, mul_assoc, integral_const_mul]
lemma wp_c (c : ℝ) : wp (fun _ => c) f g = c * ip f g := integral_const_mul _ _
lemma wp_lc (hF : ∀ i, Weight (F i)) (hf : Rapid f) (hg : Rapid g) : wp (lc s c F) f g = ∑ i ∈ s, c i * wp (F i) f g := by
  simp only [wp, lc, sum_mul, mul_assoc, ← integral_const_mul]; rw [integral_finsetSum]; intros; /-> i✝ : ι;  a✝ : i✝ ∈ s  ⊢ Integrable (fun x => c i✝ * (F i✝ x * (f x * g x))) volume -/ fun_prop
lemma hardy' (hu : Trial u) (y : Space) : wp (fun x => 1/‖x-y‖^2) u u ≤ 4*TT u u := by
  obtain ⟨F, h⟩ := hu.exists_approximates
  --> F : ℕ → Space → ℝ;  h : Approximates F u
  rw [← TTg hu]; simp only [wp, ← sq]
  --> ⊢ ∫ (x : Space), 1 / ‖x - y‖ ^ 2 * u x ^ 2 ≤ 4 * ∫ (x : Space), gradSq u x
  exact le_of_tendsto_of_tendsto' (h.value.sq.integral_mul (by fun_prop)) (h.gradSq.integral.const_mul 4) fun n => hardy (h.test n) y
def rh (k : Fin 3) (y x : Space) : ℝ := 1/‖x-y‖ * (x-y) k
lemma rh_sq {x y : Space} (h : x ≠ y) : ∑ k, rh k y x^2 = 1 := by
  have := norm_sub_pos_iff.2 h
  --> this : 0 < ‖x - y‖
  simp only [rh, mul_pow, ← mul_sum, ← EuclideanSpace.real_norm_sq_eq]; /-> ⊢ (1 / ‖x - y‖) ^ 2 * ‖x - y‖ ^ 2 = 1 -/ field_simp
lemma rh_le (k y x) : |rh k y x| ≤ 1 := by
  by_cases h : x = y
  --> h : x = y
  · simp [rh, h]
  --> h : ¬x = y
  rw [← sq_le_one_iff_abs_le_one, ← rh_sq h]; /-> ⊢ rh k y x ^ 2 ≤ ∑ k, rh k y x ^ 2 -/ exact single_le_sum (f := fun k => rh k y x^2) (fun _ _ => sq_nonneg _) (mem_univ k)
@[fun_prop] lemma rh_w (k y) : Weight (rh k y) := by unfold rh; simp only [PiLp.sub_apply]; /-> ⊢ Weight fun x => 1 / ‖x - y‖ * (x.ofLp k - y.ofLp k) -/ fun_prop
lemma coul_id (hu : Trial u) (y : Space) : wp (fun x => 1/‖x-y‖) u u = -∑ k, wp (rh k y) u (pd (unit k) u) := by
  obtain ⟨F, h⟩ := hu.exists_approximates
  --> F : ℕ → Space → ℝ;  h : Approximates F u
  refine tendsto_nhds_unique ((h.value.mul h.value).integral_mul (by fun_prop)) (Filter.Tendsto.congr (fun n => ?_) (tendsto_finsetSum _ fun k _ => (h.value.mul (h.slope (unit k))).integral_mul (rh_w k y)).neg)
  --> n : ℕ
  --> ⊢ -∑ c, ∫ (x : Space), rh c y x * (F n x * pd (unit c) (F n) x) = ∫ (x : Space), 1 / ‖x - y‖ * (F n x * F n x)
  have t := h.test n
  --> t : Test (F n)
  generalize F n = f at t
  --> f : Space → ℝ;  t : Test f
  --> ⊢ -∑ c, ∫ (x : Space), rh c y x * (f x * pd (unit c) f x) = ∫ (x : Space), 1 / ‖x - y‖ * (f x * f x)
  have w := WeakDeriv.radial (g := fun _ => 1) (g' := fun _ => 0) y Set.countable_empty continuousOn_const (fun r _ _ => hasDerivAt_const _ _) (by fun_prop) (by fun_prop)
  --> w : ∀ (k : Fin 3), WeakDeriv (unit k) (fun x => 1 / ‖x - y‖ * (x - y).ofLp k) fun x => 1 / ‖x - y‖ + (0 - 1 / ‖x - y‖) * ((x - y).ofLp k / ‖x - y‖) ^ 2
  have t2 : Test fun x => f x * f x := by fun_prop
  have e := sum_congr (rfl : univ = univ) fun k _ => (w k).by_parts _ t2
  --> e : ∑ k, ∫ (x : Space), 1 / ‖x - y‖ * (x - y).ofLp k * pd (unit k) (fun x => f x * f x) x = ∑ k, -∫ (x : Space), (1 / ‖x - y‖ + (0 - 1 / ‖x - y‖) * ((x - y).ofLp k / ‖x - y‖) ^ 2) * (f x * f x)
  rw [sum_neg_distrib, ← integral_finsetSum _ fun k _ => ((w k).weight'.mul_rapid t2.rapid).integrable,
    integral_congr_ae (g := fun x => 2*(1/‖x-y‖*(f x*f x))), integral_const_mul] at e
  --> e : … = -(2 * ∫ (a : Space), 1 / ‖a - y‖ * (f a * f a))
  · have this (k x) : 1/‖x-y‖*(x-y) k * pd (unit k) (fun x => f x*f x) x = 2*(rh k y x*(f x*pd (unit k) f x)) := by
      rw [pd_mul t.differentiableAt t.differentiableAt, rh]; /-> ⊢ 1 / ‖x - y‖ * (x - y).ofLp k * (pd (unit k) f x * f x + f x * pd (unit k) f x) = 2 * (1 / ‖x - y‖ * (x - y).ofLp k * (f x * pd (unit k) f x)) -/ ring
    simp only [this, integral_const_mul, ← mul_sum] at e; /-> e : 2 * ∑ i, ∫ (a : Space), rh i y a * (f a * pd (unit i) f a) = -(2 * ∫ (a : Space), 1 / ‖a - y‖ * (f a * f a)) -/ linarith
  --> e : … = -∫ (a : Space), ∑ i, (1 / ‖a - y‖ + (0 - 1 / ‖a - y‖) * ((a - y).ofLp i / ‖a - y‖) ^ 2) * (f a * f a)
  --> ⊢ (fun a => ∑ i, (1 / ‖a - y‖ + (0 - 1 / ‖a - y‖) * ((a - y).ofLp i / ‖a - y‖) ^ 2) * (f a * f a)) =ᵐ[volume] fun x => 2 * (1 / ‖x - y‖ * (f x * f x))
  filter_upwards [volume.ae_ne y] with x hx
  --> x : Space;  hx : x ≠ y
  --> ⊢ ∑ i, (1 / ‖x - y‖ + (0 - 1 / ‖x - y‖) * ((x - y).ofLp i / ‖x - y‖) ^ 2) * (f x * f x) = 2 * (1 / ‖x - y‖ * (f x * f x))
  have := rh_sq hx
  --> this : ∑ k, rh k y x ^ 2 = 1
  simp only [Fin.sum_univ_three, rh] at this ⊢
  --> this : (1 / ‖x - y‖ * (x - y).ofLp 0) ^ 2 + (1 / ‖x - y‖ * (x - y).ofLp 1) ^ 2 + (1 / ‖x - y‖ * (x - y).ofLp 2) ^ 2 = 1
  --> ⊢ (1 / ‖x - y‖ + (0 - 1 / ‖x - y‖) * ((x - y).ofLp 0 / ‖x - y‖) ^ 2) * (f x * f x) + (1 / ‖x - y‖ + (0 - 1 / ‖x - y‖) * ((x - y).ofLp 1 / ‖x - y‖) ^ 2) * (f x * f x) + (1 / ‖x - y‖ + (0 - 1 / ‖x - y‖) * ((x - y).ofLp 2 / ‖x - y‖) ^ 2) * (f x * f x) = 2 * (1 / ‖x - y‖ * (f x * f x))
  linear_combination -(f x*f x/‖x-y‖)*this
lemma hyd {θ v : Fn} {P : Fin 3 → Fn} (E : ℝ) (hu : Trial u) (hP : ∀ k, Rapid (P k)) (hθ : Slow θ) (hv : Slow v) (y : Space)
    (h : ∀ x, 0 < θ x ∧ E^2 ≤ 4*θ x*v x) : E*wp (fun x => 1/‖x-y‖) u u ≤
    ∑ k, wp θ (fun x => pd (unit k) u x + P k x) (fun x => pd (unit k) u x + P k x) + wp v u u + E*∑ k, wp (rh k y) u (P k) := by
  have : 0 ≤ ∫ x, (∑ k, θ x*((pd (unit k) u x + P k x)*(pd (unit k) u x + P k x))) + v x*(u x*u x) + E*(∑ k, rh k y x*(u x*P k x)) + E*∑ k, rh k y x*(u x*pd (unit k) u x) := by
    apply integral_nonneg_of_ae
    --> ⊢ 0 ≤ᵐ[volume] fun x => …
    filter_upwards [volume.ae_ne y] with x hx
    --> x : Space;  hx : x ≠ y
    --> ⊢ 0 x ≤ ∑ k, θ x * ((pd (unit k) u x + P k x) * (pd (unit k) u x + P k x)) + v x * (u x * u x) + E * ∑ k, rh k y x * (u x * P k x) + E * ∑ k, rh k y x * (u x * pd (unit k) u x)
    have a := congrArg (· * (E*u x)^2) (rh_sq hx)
    --> a : (∑ k, rh k y x ^ 2) * (E * u x) ^ 2 = 1 * (E * u x) ^ 2
    have b : 0 ≤ ∑ k, (2*θ x*(pd (unit k) u x + P k x)+E*u x*rh k y x)^2 := by positivity
    have c := mul_le_mul_of_nonneg_right (h x).2 (sq_nonneg (u x))
    --> c : E ^ 2 * u x ^ 2 ≤ 4 * θ x * v x * u x ^ 2
    apply nonneg_of_mul_nonneg_right _ (h x).1
    --> ⊢ 0 ≤ θ x * (… + …)
    simp only [Fin.sum_univ_three] at a b ⊢; /-> a : (rh 0 y x ^ 2 + rh 1 y x ^ 2 + rh 2 y x ^ 2) * (E * u x) ^ 2 = 1 * (E * u x) ^ 2;  b : 0 ≤ (2 * θ x * (pd (unit 0) u x + P 0 x) + E * u x * rh 0 y x) ^ 2 + (2 * θ x * (pd (unit 1) u x + P 1 x) + E * u x * rh 1 y x) ^ 2 + (2 * θ x * (pd (unit 2) u x + P 2 x) + E * u x * rh 2 y x) ^ 2  ⊢ (long) -/ linarith
  simp (disch := fun_prop) only [integral_add, integral_const_mul, integral_finsetSum] at this
  --> this : 0 ≤ (((∑ i, ∫ (a : Space), θ a * ((pd (unit i) u a + P i a) * (pd (unit i) u a + P i a))) + ∫ (a : Space), v a * (u a * u a)) + E * ∑ i, ∫ (a : Space), rh i y a * (u a * P i a)) + E * ∑ i, ∫ (a : Space), rh i y a * (u a * pd (unit i) u a)
  rw [coul_id hu]; unfold wp; /-> ⊢ E * -∑ k, ∫ (x : Space), rh k y x * (u x * pd (unit k) u x) ≤ ((∑ k, ∫ (x : Space), θ x * ((fun x => pd (unit k) u x + P k x) x * (fun x => pd (unit k) u x + P k x) x)) + ∫ (x : Space), v x * (u x * u x)) + E * ∑ k, ∫ (x : Space), rh k y x * (u x * P k x) -/ linarith
lemma wk (k) : WeakDeriv (unit k) (fun x : Space => 1/‖x‖) fun x => -(1/‖x‖^2*rh k 0 x) := by
  have w : Weight fun x : Space => 1/‖x‖^2 := by fun_prop
  have s : Slow (rh k 0) := by apply Slow.of_bounded (C := 1); unfold rh; fun_prop; /-> ⊢ ∀ (x : Space), |rh k 0 x| ≤ 1 -/ exact rh_le k 0
  refine .of_lines (by fun_prop) (w.mul_slow s).neg ?_
  --> ⊢ ∀ᵐ (x : Space), (Continuous fun t => 1 / ‖x + t • unit k‖) ∧ {t | ¬HasDerivAt (fun t => 1 / ‖x + t • unit k‖) (-(1 / ‖x + t • unit k‖ ^ 2 * rh k 0 (x + t • unit k))) t}.Countable
  filter_upwards [ae_line_misses (.id ℝ Space) Function.surjective_id 0 (unit k)] with x hx
  --> x : Space;  hx : ∀ (t : ℝ), (ContinuousLinearMap.id ℝ Space) (x + t • unit k) ≠ 0
  have d (t : ℝ) : HasDerivAt (fun t : ℝ => 1/‖x+t•unit k‖) (-(1/‖x+t•unit k‖^2*rh k 0 (x+t•unit k))) t := by
    have n : ‖x+t•unit k‖ ≠ 0 := norm_ne_zero_iff.2 (hx t)
    have := ((((hasDerivAt_id' t).smul_const (unit k)).const_add x).norm_sq.sqrt (pow_ne_zero 2 n))
    --> this : HasDerivAt (fun y => √(‖x + y • unit k‖ ^ 2)) (2 * inner ℝ (x + t • unit k) (1 • unit k) / (2 * √(‖x + t • unit k‖ ^ 2))) t
    simp only [sqrt_sq (norm_nonneg _)] at this
    --> this : HasDerivAt (fun y => ‖x + y • unit k‖) (2 * inner ℝ (x + t • unit k) (1 • unit k) / (2 * ‖x + t • unit k‖)) t
    refine ((hasDerivAt_const t 1).div this n).congr_deriv ?_
    --> ⊢ (0 * ‖x + t • unit k‖ - 1 * (2 * inner ℝ (x + t • unit k) (1 • unit k) / (2 * ‖x + t • unit k‖))) / ‖x + t • unit k‖ ^ 2 = -…
    generalize x+t•unit k = z
    --> z : Space
    --> ⊢ (0 * ‖z‖ - 1 * (2 * inner ℝ z (1 • unit k) / (2 * ‖z‖))) / ‖z‖ ^ 2 = -(1 / ‖z‖ ^ 2 * rh k 0 z)
    simp [rh, unit, EuclideanSpace.inner_single_right]; /-> ⊢ -(2 * z.ofLp k / (2 * ‖z‖)) / ‖z‖ ^ 2 = -((‖z‖ ^ 2)⁻¹ * (‖z‖⁻¹ * z.ofLp k)) -/ ring
  exact ⟨continuous_iff_continuousAt.2 fun t => (d t).continuousAt, Set.countable_empty.mono fun t h => h (d t)⟩
lemma green0 (hu : Test u) : ∫ x, 1/‖x‖*lap u x = -(4*π*u 0) := by
  have i (k) := ((wk k).weight'.mul_rapid (hu.pd (unit k)).rapid).integrable
  --> i : ∀ (k : Fin 3), Integrable (fun x => -(1 / ‖x‖ ^ 2 * rh k 0 x) * pd (unit k) u x) volume
  simp only [lap, mul_sum]; rw [integral_finsetSum _ (by intros; /-> i✝ : Fin 3;  a✝ : i✝ ∈ univ  ⊢ Integrable (fun x => 1 / ‖x‖ * pd (unit i✝) (pd (unit i✝) u) x) volume -/ fun_prop)]
  --> ⊢ ∑ i, ∫ (a : Space), 1 / ‖a‖ * pd (unit i) (pd (unit i) u) a = -(4 * π * u 0)
  simp only [fun k => (wk k).by_parts _ (hu.pd (unit k))]
  --> ⊢ ∑ x, -∫ (x_1 : Space), -(1 / ‖x_1‖ ^ 2 * rh x 0 x_1) * pd (unit x) u x_1 = -(4 * π * u 0)
  rw [sum_neg_distrib, ← integral_finsetSum _ fun k _ => i k, integral_radius_solidAngle (integrable_finsetSum _ fun k _ => i k)]
  --> ⊢ -∫ (r : ℝ) in Set.Ioi 0, r ^ 2 * ∫ (ω : Space), ∑ i, -(1 / ‖r • ω‖ ^ 2 * rh i 0 (r • ω)) * pd (unit i) u (r • ω) ∂solidAngle = -(4 * π * u 0)
  have un : ∀ᵐ w ∂solidAngle, ‖w‖ = 1 := by
    have := solidAngle_congr (f := fun w => |‖w‖-1|) (g := fun _ => 0) (by intro w h; /-> w : Space;  h : ‖w‖ = 1  ⊢ |‖w‖ - 1| = 0 -/ simp [h])
    --> this : ∫ (ω : Space), |‖ω‖ - 1| ∂solidAngle = ∫ (ω : Space), 0 ∂solidAngle
    rw [integral_zero, integral_eq_zero_iff_of_nonneg (fun _ => abs_nonneg _) (integrable_solidAngle (by fun_prop))] at this
    --> this : (fun x => |‖x‖ - 1|) =ᵐ[solidAngle] 0
    filter_upwards [this] with w h; /-> w : Space;  h : |‖w‖ - 1| = 0 w -/ simpa [sub_eq_zero] using h
  rw [setIntegral_congr_fun measurableSet_Ioi (g := fun r : ℝ => -∫ w, fderiv ℝ u (r•w) w ∂solidAngle)]
  swap
  --> ⊢ Set.EqOn (fun r => …) (fun r => -∫ (w : Space), (fderiv ℝ u (r • w)) w ∂solidAngle) (Set.Ioi 0)
  · intro r (hr : 0 < r)
    --> r : ℝ;  hr : 0 < r
    --> ⊢ (fun r => r ^ 2 * ∫ (ω : Space), ∑ i, -(1 / ‖r • ω‖ ^ 2 * rh i 0 (r • ω)) * pd (unit i) u (r • ω) ∂solidAngle) r = (fun r => -∫ (w : Space), (fderiv ℝ u (r • w)) w ∂solidAngle) r
    simp only [← integral_const_mul, ← integral_neg]; apply solidAngle_congr; intro w hw
    --> w : Space;  hw : ‖w‖ = 1
    --> ⊢ r ^ 2 * ∑ i, -(1 / ‖r • w‖ ^ 2 * rh i 0 (r • w)) * pd (unit i) u (r • w) = -(fderiv ℝ u (r • w)) w
    have : w = ∑ k, w k • unit k := by ext j; /-> j : Fin 3  ⊢ w.ofLp j = (∑ k, w.ofLp k • unit k).ofLp j -/ fin_cases j <;> simp [unit, Fin.sum_univ_three]
    rw [congrArg (fderiv ℝ u (r•w)) this]
    --> ⊢ … = -(fderiv ℝ u (r • w)) (∑ k, w.ofLp k • unit k)
    simp [rh, pd, norm_smul, hw, abs_of_pos hr, Fin.sum_univ_three]; /-> ⊢ r ^ 2 * (-((r ^ 2)⁻¹ * (r⁻¹ * (r * w.ofLp 2)) * (fderiv ℝ u (r • w)) (unit 2)) + (-((r ^ 2)⁻¹ * (r⁻¹ * (r * w.ofLp 1)) * (fderiv ℝ u (r • w)) (unit 1)) + -((r ^ 2)⁻¹ * (r⁻¹ * (r * w.ofLp 0)) * (fderiv ℝ u (r • w)) (unit 0)))) = -(w.ofLp 2 * (fderiv ℝ u (r • w)) (unit 2)) + (-(w.ofLp 1 * (fderiv ℝ u (r • w)) (unit 1)) + -(w.ofLp 0 * (fderiv ℝ u (r • w)) (unit 0))) -/ field_simp <;> ring
  --> ⊢ -∫ (x : ℝ) in Set.Ioi 0, -∫ (w : Space), (fderiv ℝ u (x • w)) w ∂solidAngle ∂volume = -(4 * π * u 0)
  have cf := hu.smooth.continuous_fderiv (by simp)
  --> cf : Continuous (fderiv ℝ u)
  have I : Integrable (fun z : ℝ × Space => fderiv ℝ u (z.1•z.2) z.2) ((volume.restrict (Set.Ioi 0)).prod solidAngle) := by
    obtain ⟨C, hC⟩ := hu.trial.decay 2
    --> C : ℝ;  hC : ∀ (x : Space), (1 + ‖x‖) ^ 2 * |u x| ≤ C ∧ (1 + ‖x‖) ^ 2 * ‖fderiv ℝ u x‖ ≤ C
    refine (integrable_inv_one_add_sq.restrict.mul_prod (integrable_const C)).mono' (Continuous.aestronglyMeasurable (by fun_prop)) ?_
    --> ⊢ ∀ᵐ (a : ℝ × Space) ∂(volume.restrict (Set.Ioi 0)).prod solidAngle, ‖(fderiv ℝ u (a.1 • a.2)) a.2‖ ≤ (1 + a.1 ^ 2)⁻¹ * C
    filter_upwards [Measure.quasiMeasurePreserving_snd.ae un] with z hz
    --> z : ℝ × Space;  hz : ‖z.2‖ = 1  ⊢ ‖(fderiv ℝ u (z.1 • z.2)) z.2‖ ≤ (1 + z.1 ^ 2)⁻¹ * C
    have a := (hC (z.1•z.2)).2
    --> a : (1 + ‖z.1 • z.2‖) ^ 2 * ‖fderiv ℝ u (z.1 • z.2)‖ ≤ C
    have b := (fderiv ℝ u (z.1•z.2)).le_opNorm z.2
    --> b : ‖(fderiv ℝ u (z.1 • z.2)) z.2‖ ≤ ‖fderiv ℝ u (z.1 • z.2)‖ * ‖z.2‖
    simp only [norm_smul, hz, mul_one] at a b
    --> a : (1 + ‖z.1‖) ^ 2 * ‖fderiv ℝ u (z.1 • z.2)‖ ≤ C
    --> b : ‖(fderiv ℝ u (z.1 • z.2)) z.2‖ ≤ ‖fderiv ℝ u (z.1 • z.2)‖
    rw [le_inv_mul_iff₀ (by positivity)]; refine le_trans (mul_le_mul ?_ b (by positivity) (by positivity)) a
    --> ⊢ 1 + z.1 ^ 2 ≤ (1 + ‖z.1‖) ^ 2
    rw [Real.norm_eq_abs]; /-> ⊢ 1 + z.1 ^ 2 ≤ (1 + |z.1|) ^ 2 -/ nlinarith [sq_abs z.1, abs_nonneg z.1]
  rw [integral_neg, neg_neg, integral_integral_swap I, integral_congr_ae (g := fun _ => -u 0)]
  --> ⊢ ∫ (a : Space), -u 0 ∂solidAngle = -(4 * π * u 0)
  · rw [integral_solidAngle continuous_const]; simp; /-> ⊢ (1 + 1) * ((π + π) * u 0) = 4 * π * u 0 -/ ring
  --> ⊢ (fun y => ∫ (x : ℝ) in Set.Ioi 0, (fderiv ℝ u (x • y)) y ∂volume) =ᵐ[solidAngle] fun x => -u 0
  filter_upwards [un] with w hw
  --> w : Space;  hw : ‖w‖ = 1  ⊢ ∫ (x : ℝ) in Set.Ioi 0, (fderiv ℝ u (x • w)) w ∂volume = -u 0
  have c : HasCompactSupport fun r : ℝ => u (r•w) := hu.compact.comp_isClosedEmbedding (isClosedEmbedding_smul_left (by rintro rfl; /-> hw : ‖0‖ = 1  ⊢ False -/ simp at hw))
  have := c.integral_Ioi_deriv_eq ((hu.smooth.of_le (by simp)).comp (by fun_prop)) 0
  --> this : ∫ (x : ℝ) in Set.Ioi 0, deriv (u ∘ fun r => r • w) x = -(u ∘ fun r => r • w) 0
  rw [Function.comp_apply, zero_smul] at this; rw [← this]; congr 1; ext r
  --> this : ∫ (x : ℝ) in Set.Ioi 0, deriv (u ∘ fun r => r • w) x = -u 0;  r : ℝ
  --> ⊢ (fderiv ℝ u (r • w)) w = deriv (u ∘ fun r => r • w) r
  simpa [Function.comp_def] using (hu.differentiableAt.hasFDerivAt.comp_hasDerivAt r ((hasDerivAt_id' r).smul_const w)).deriv.symm
lemma green (hu : Test u) (f) : CC f (lap u) = -ip f u := by
  have this (x : Space) : ∫ y, lap u y/‖x-y‖ = -(4*π)*u x := by
    have := green0 (u := fun y => u (y- -x)) ⟨hu.smooth.comp (by fun_prop), hu.compact.comp_homeomorph (Homeomorph.subRight (-x))⟩
    --> this : ∫ (x_1 : Space), 1 / ‖x_1‖ * lap (fun y => u (y - -x)) x_1 = -(4 * π * u (0 - -x))
    have e (v) (g : Fn) : pd v (fun y => g (y- -x)) = fun y => pd v g (y- -x) := funext fun _ => pd_translate _
    simp only [lap, e] at this
    --> this : ∫ (x_1 : Space), 1 / ‖x_1‖ * ∑ x_2, pd (unit x_2) (pd (unit x_2) u) (x_1 - -x) = -(4 * π * u (0 - -x))
    rw [← integral_add_right_eq_self _ x]; /-> ⊢ ∫ (x_1 : Space), lap u (x_1 + x) / ‖x - (x_1 + x)‖ ∂volume = -(4 * π) * u x -/ simpa [lap, div_eq_inv_mul] using this
  simp only [CC, mul_div_assoc, integral_const_mul, this, mul_left_comm (f _), ip]; /-> ⊢ -(4 * π) * ((∫ (a : Space), f a * u a) / (4 * π)) = -∫ (x : Space), f x * u x -/ field_simp
lemma dual (hf : Rapid f) (hu : Trial u) : 2*ip f u ≤ TT u u + CC f f := by
  obtain ⟨F, h⟩ := hu.exists_approximates
  --> F : ℕ → Space → ℝ;  h : Approximates F u
  rw [← TTg hu]
  --> ⊢ 2 * ip f u ≤ (∫ (x : Space), gradSq u x) + CC f f
  refine le_of_tendsto_of_tendsto' ((h.value.integral_mul hf.weight).const_mul 2) (h.gradSq.integral.add_const _) fun n => ?_
  --> n : ℕ  ⊢ 2 * ∫ (x : Space), f x * F n x ≤ (∫ (x : Space), gradSq (F n) x) + CC f f
  have t := h.test n
  --> t : Test (F n)
  generalize F n = g at t
  --> g : Space → ℝ;  t : Test g  ⊢ 2 * ∫ (x : Space), f x * g x ≤ (∫ (x : Space), gradSq g x) + CC f f
  have r := hf.add t.lap.rapid
  --> r : Rapid fun x => f x + lap g x
  have p : 0 ≤ CC _ _ := div_nonneg (coulomb_self_nonneg r.integrable (cint r r)) (by positivity)
  --> p : 0 ≤ CC (fun x => f x + lap g x) fun x => f x + lap g x
  rw [CCB.sqa hf t.lap.rapid, green t, green t] at p
  --> p : 0 ≤ CC f f + 2 * -ip f g + -ip (lap g) g
  have : TT g g = -ip (lap g) g := by
    simp only [TT, ip, lap, sum_mul]; rw [integral_finsetSum _ (by intros; fun_prop), ← sum_neg_distrib]
    --> ⊢ ∑ k, ∫ (x : Space), pd (unit k) g x * pd (unit k) g x = ∑ x, -∫ (a : Space), pd (unit x) (pd (unit x) g) a * g a
    exact sum_congr rfl fun k _ => by_parts (t.pd _).tempered t.trial _
  rw [TTg t.trial]; change 2*ip f g ≤ _; /-> ⊢ 2 * ip f g ≤ TT g g + CC f f -/ linarith
lemma dual' (hf : Rapid f) (hu : Trial u) (hg : Trial g) (du : Differentiable ℝ u) (dg : Differentiable ℝ g) {s : ℝ} (hs : 0 < s) :
    2*(ip f u - TT g u) ≤ s*TT u u + (CC f f - 2*ip g f + TT g g)/s := by
  have := dual hf (hg.add (hu.const_mul s))
  --> this : (2 * ip f fun x => g x + s * u x) ≤ (TT (fun x => g x + s * u x) fun x => g x + s * u x) + CC f f
  rw [TT_sq hg hu dg du, ipc, ipB.add hg.rapid (by fun_prop) hf, ipB.mul, ipc u] at this
  --> this : 2 * (ip g f + s * ip f u) ≤ TT g g + 2 * s * TT g u + s ^ 2 * TT u u + CC f f
  field_simp; /-> ⊢ 2 * (ip f u - TT g u) * s ≤ s ^ 2 * TT u u + (CC f f - 2 * ip g f + TT g g) -/ linarith
structure HasI (f : Fn) (c : ℝ) : Prop where
  i : Integrable f
  e : ∫ x, f x = c
variable {a b : ℝ}
lemma HasI.add (h : HasI f a) (k : HasI g b) : HasI (fun x => f x + g x) (a+b) := ⟨h.i.add k.i, by rw [integral_add h.i k.i, h.e, k.e]⟩
lemma HasI.sub (h : HasI f a) (k : HasI g b) : HasI (fun x => f x - g x) (a-b) := ⟨h.i.sub k.i, by rw [integral_sub h.i k.i, h.e, k.e]⟩
lemma HasI.mul (h : HasI f a) (b) : HasI (fun x => b*f x) (b*a) := ⟨h.i.const_mul b, by rw [integral_const_mul, h.e]⟩
lemma HasI.sum (s : Finset ι) (h : ∀ i, HasI (F i) (c i)) : HasI (fun x => ∑ i ∈ s, F i x) (∑ i ∈ s, c i) := …  -- left out, as it's much like another proof
lemma HasI.to (h : HasI f a) (e : ∀ x, g x = f x) (k : b = a) : HasI g b := by rwa [funext e, k]
lemma HasI.le (h : HasI f a) (k : HasI g b) (l : ∀ x, f x ≤ g x) : a ≤ b := h.e ▸ k.e ▸ integral_mono h.i k.i l
lemma ipI (hf : Rapid f) (hg : Rapid g) : HasI (fun x => f x*g x) (ip f g) := ⟨by fun_prop, rfl⟩
lemma tri (n) (f : ℕ → ℕ → ℝ) (h : ∀ i j, f i j = f j i) : ∑ i ∈ range n, ∑ j ∈ range (i+1), (if i = j then 1 else 2) * f i j = ∑ i ∈ range n, ∑ j ∈ range n, f i j := by
  induction n with
  | zero => simp
  | succ n ih =>
    rw [sum_range_succ, ih]; simp only [sum_range_succ, sum_add_distrib, h _ n, if_true]
    rw [sum_congr rfl fun j hj => show (if n = j then 1 else 2)*f n j = 2*f n j by rw [if_neg (mem_range.1 hj).ne'], ← mul_sum]; ring
lemma skip (a b : ℝ) [Decidable (a = 0)] : (if a = 0 then 0 else a*b) = a*b := by split_ifs with h <;> simp [h]
end Mu
end
end

-- Module Gau
section
noncomputable section
namespace Mu
open QM Real Finset Numerics
def vec (A : ℕ → ℝ) : Space := !₂[A 0, A 1, A 2]
lemma vec_ap (A) (k : Fin 3) : vec A k = A k := by fin_cases k <;> rfl
lemma vec_s (x : Space) : ∃ A, vec A = x := ⟨fun k => x (Fin.ofNat 3 k), by ext k; fin_cases k <;> rfl⟩
lemma nsq (x : Space) : ‖x‖^2 = x 0^2+x 1^2+x 2^2 := by rw [EuclideanSpace.real_norm_sq_eq, Fin.sum_univ_three]
lemma vec_d (A B) : ‖vec A - vec B‖^2 = ∑ k ∈ range 3, (A k-B k)^2 := by simp [nsq, vec, sum_range_succ]
def gs (a : ℝ) (A : ℕ → ℝ) : Fn := fun x => exp (-a*‖x-vec A‖^2)
variable {p q : ℝ} {A B : ℕ → ℝ}
lemma gs_t (h : 0 < p) (A) : Trial (gs p A) := by unfold gs; /-> ⊢ Trial fun x => rexp (-p * ‖x - vec A‖ ^ 2) -/ fun_prop (disch := positivity)
lemma gs_s (h : 0 ≤ p) (y : Space) : Slow fun x : Space => exp (-p*‖x-y‖^2) := by
  rcases h.eq_or_lt with rfl | h
  · simp; fun_prop
  · obtain ⟨A, rfl⟩ := vec_s y; exact (gs_t h A).slow
lemma gs_d (p A) : ContDiff ℝ (⊤ : ℕ∞) (gs p A) := (contDiff_const.mul ((contDiff_id.sub contDiff_const).norm_sq ℝ)).exp
lemma gs_pd (k : Fin 3) (x) : pd (unit k) (gs p A) x = 2*p*(A k-x k)*gs p A x := by
  unfold gs; rw [pd_exp (((differentiableAt_fun_id.sub_const _).norm_sq ℝ).const_mul _), pd_const_mul, pd_norm_sq, vec_ap]; /-> ⊢ rexp (-p * ‖x - vec A‖ ^ 2) * (-p * (2 * (x.ofLp k - A ↑k))) = 2 * p * (A ↑k - x.ofLp k) * rexp (-p * ‖x - vec A‖ ^ 2) -/ ring
lemma gs_mul (hp : 0 ≤ p) (hq : 0 ≤ q) (A B x) : gs p A x * gs q B x = exp (-(p*(q/(p+q)))*∑ k ∈ range 3, (A k-B k)^2) * gs (p+q) (fun k => A k+q/(p+q)*(B k-A k)) x := by
  rcases hq.eq_or_lt with rfl | hq
  --> hq : 0 ≤ 0
  --> ⊢ gs p A x * gs 0 B x = rexp (-(p * (0 / (p + 0))) * ∑ k ∈ range 3, (A k - B k) ^ 2) * gs (p + 0) (fun k => A k + 0 / (p + 0) * (B k - A k)) x
  · simp [gs]
  --> hq : 0 < q
  obtain ⟨X, rfl⟩ := vec_s x
  --> X : ℕ → ℝ  ⊢ gs p A (vec X) * gs q B (vec X) = … * gs (p + q) … (vec X)
  simp only [gs, vec_d, ← exp_add, sum_range_succ, sum_range_zero]; congr 1; field_simp; /-> ⊢ (-(p * (0 + (X 0 - A 0) ^ 2 + (X 1 - A 1) ^ 2 + (X 2 - A 2) ^ 2)) + -(q * (0 + (X 0 - B 0) ^ 2 + (X 1 - B 1) ^ 2 + (X 2 - B 2) ^ 2))) * (p + q) = -(p * q * (0 + (A 0 - B 0) ^ 2 + (A 1 - B 1) ^ 2 + (A 2 - B 2) ^ 2)) + -(0 * (p + q) ^ 2 + (X 0 * (p + q) - (A 0 * (p + q) + q * (B 0 - A 0))) ^ 2 + (X 1 * (p + q) - (A 1 * (p + q) + q * (B 1 - A 1))) ^ 2 + (X 2 * (p + q) - (A 2 * (p + q) + q * (B 2 - A 2))) ^ 2) -/ ring
lemma gs_i (hp : 0 < p) (A) : HasI (gs p A) (vol p) := ⟨(gs_t hp A).integrable, by
  --> ⊢ ∫ (x : Space), gs p A x = vol p
  simpa [hermiteGauss_zero, gs, vol, norm_sub_rev] using hermiteGauss_gaussian (l := 0) (P := vec A) (C := 0) hp le_rfl⟩
lemma f0_eq (x) : f0 x = boys 0 x := by
  unfold f0; split_ifs with h; swap; /-> h : ¬tiny < x  ⊢ boys 0 x = boys 0 x -/ rfl
  --> h : tiny < x  ⊢ erq √x = boys 0 x
  have hx : 0 < x := lt_trans (by norm_num [tiny]) h
  have := softCoulomb_eq_erf 1 (sqrt_pos.2 hx).ne'
  --> this : softCoulomb 1 √x = erf (1 * √x) / √x
  simp only [softCoulomb_eq_boys, one_pow, one_mul, sq_sqrt hx.le] at this
  --> this : 2 * 1 / √π * boys 0 x = erf √x / √x
  rw [erq, mul_div_assoc, ← this, sp2]; /-> ⊢ √π / 2 * (2 * 1 / √π * boys 0 x) = boys 0 x -/ field_simp
lemma hc0 (X) : hermiteCoulomb 0 p 0 X = boys 0 (p*‖X‖^2) := by
  rw [show (0 : Fin 3 → ℕ) = ![0,0,0] by decide, hermiteCoulomb_zero, nsq]; simp
lemma gs_h (x) : gs p A x = hermiteGauss p 0 (vec A - x) := by rw [hermiteGauss_zero, norm_sub_rev]; /-> ⊢ gs p A x = rexp (-p * ‖x - vec A‖ ^ 2) -/ rfl
lemma gs_cc (hp : 0 < p) (hq : 0 < q) (a b) : CC (fun x => a*gs p A x) (fun x => b*gs q B x) = a*b*cou p q (∑ k ∈ range 3, (A k-B k)^2) := by
  have r := (gs_t hp A).rapid
  --> r : Rapid (gs p A)
  have s := (gs_t hq B).rapid
  --> s : Rapid (gs q B)
  rw [CCB.mul, CCB.comm r (s.const_mul _), CCB.mul, CCB.comm s r]
  --> ⊢ a * (b * CC (gs p A) (gs q B)) = a * b * cou p q (∑ k ∈ range 3, (A k - B k) ^ 2)
  simp only [CC, gs_h, hermiteGauss_repulsion hp hq, add_zero, hc0, vec_d, cou, f0_eq, cp2, sp2, Pi.zero_apply, pow_zero, sqrt_div pi_pos.le]
  --> ⊢ a * (b * (2 * π ^ 2 * (√π / √(p + q)) / (p * q) * (1 * boys 0 (p * q / (p + q) * ∑ k ∈ range 3, (A k - B k) ^ 2)) / (4 * π))) = a * b * (π * (√π / 2) / (p * q * √(p + q)) * boys 0 (p * q / (p + q) * ∑ k ∈ range 3, (A k - B k) ^ 2))
  generalize boys _ _ = z; field_simp; /-> z : ℝ  ⊢ a * b * 2 ^ 2 * z = a * b * z * 4 -/ ring
def ga (i : ℕ) : Fn := gs (ex i) (ce i)
lemma ex_p (i) : 0 < ex (i+1) := by simp [ex]
lemma ex_n (i) : 0 ≤ ex i := by cases i; simp [ex]; /-> ⊢ 0 ≤ ex (n✝ + 1) -/ exact (ex_p _).le
lemma pe_p (i j) : 0 < pe (i+1) j := add_pos_of_pos_of_nonneg (ex_p _) (ex_n _)
lemma pe_n (i j) : 0 ≤ pe i j := add_nonneg (ex_n _) (ex_n _)
lemma ga0 (x) : ga 0 x = 1 := by simp [ga, gs, ex]
@[fun_prop] lemma ga_t (i) : Trial (ga (i+1)) := gs_t (ex_p i) _
@[fun_prop] lemma ga_r (i) : Rapid (ga (i+1)) := (ga_t i).rapid
@[fun_prop] lemma ga_s (i) : Slow (ga i) := gs_s (ex_n i) _
@[fun_prop] lemma ga_d (i) : Differentiable ℝ (ga i) := (gs_d _ _).differentiable (by simp)
lemma ga_mul (i j x) : ga i x * ga j x = pk i j * gs (pe i j) (pc i j) x := by
  have : dv i j = ex j/(ex i+ex j) := by unfold dv; split_ifs with h; simp [h, ex]; /-> h : ¬j = 0  ⊢ ex j / (ex i + ex j) = ex j / (ex i + ex j) -/ rfl
  unfold pk pc; rw [this]; /-> ⊢ ga i x * ga j x = rexp (-(ex i * (ex j / (ex i + ex j))) * ∑ k ∈ range 3, (ce i k - ce j k) ^ 2) * gs (pe i j) (fun k => ce i k + ex j / (ex i + ex j) * (ce j k - ce i k)) x -/ exact gs_mul (ex_n i) (ex_n j) _ _ _
lemma er_eq (a b c d) : er (a+1) b (c+1) d = CC (fun x => ga (a+1) x*ga b x) (fun x => ga (c+1) x*ga d x) := by
  simp only [ga_mul, gs_cc (pe_p _ _) (pe_p _ _), er]
lemma nu_eq (a b x y) : nu (a+1) b x y = wp (fun r => 1/‖r - !₂[x,y,0]‖) (ga (a+1)) (ga b) := by
  simp only [wp, ga_mul, mul_left_comm _ (pk _ _), integral_const_mul, gs_h, hermiteGauss_coulomb (pe_p _ _), hc0, nu, f0_eq, nsq]
  --> ⊢ pk (a + 1) b * (2 * π / pe (a + 1) b * boys 0 (pe (a + 1) b * ((pc (a + 1) b 0 - x) ^ 2 + (pc (a + 1) b 1 - y) ^ 2 + pc (a + 1) b 2 ^ 2))) = pk (a + 1) b * (2 * π / pe (a + 1) b * boys 0 (pe (a + 1) b * ((vec (pc (a + 1) b) - !₂[x, y, 0]).ofLp 0 ^ 2 + (vec (pc (a + 1) b) - !₂[x, y, 0]).ofLp 1 ^ 2 + (vec (pc (a + 1) b) - !₂[x, y, 0]).ofLp 2 ^ 2)))
  simp [vec]
lemma gs_m (hp : 0 < p) (A : ℕ → ℝ) (k l : Fin 3) (a b c d : ℝ) : HasI (fun x => (a+b*x k)*(c+d*x l)*gs p A x)
    (vol p*((a+b*A k)*(c+d*A l)+if k = l then b*d/(2*p) else 0)) := by
  have t := gs_t hp A
  --> t : Trial (gs p A)
  have h1 (k) : HasI (pd (unit k) (gs p A)) 0 := ⟨by fun_prop, integral_pd t _⟩
  have h2 : HasI (fun x => x k*pd (unit l) (gs p A) x) (-((if k = l then 1 else 0)*vol p)) := ⟨by fun_prop, by
    --> ⊢ ∫ (x : Space), x.ofLp k * pd (unit l) (gs p A) x = -((if k = l then 1 else 0) * vol p)
    rw [by_parts (f := fun x : Space => x k) (by fun_prop) t]; /-> ⊢ -∫ (x : Space), pd (unit l) (fun x => x.ofLp k) x * gs p A x = -((if k = l then 1 else 0) * vol p) -/ simp only [pd_coord, integral_const_mul, (gs_i hp A).e]⟩
  refine (((((gs_i hp A).mul ((a+b*A k)*(c+d*A l))).sub ((h1 k).mul (b*(c+d*A l)/(2*p)))).sub ((h1 l).mul (a*d/(2*p)))).sub (h2.mul (b*d/(2*p)))).to (fun x => ?_) ?_
  --> x : Space
  --> ⊢ … = (a + b * A ↑k) * (c + d * A ↑l) * gs p A x - b * (c + d * A ↑l) / (2 * p) * pd (unit k) (gs p A) x - a * d / (2 * p) * pd (unit l) (gs p A) x - b * d / (2 * p) * (x.ofLp k * pd (unit l) (gs p A) x)
  · simp only [gs_pd]; field_simp; /-> ⊢ … = gs p A x * ((c + d * A ↑l) * (a + b * A ↑k - b * (A ↑k - x.ofLp k)) - a * d * (A ↑l - x.ofLp l) - b * x.ofLp k * d * (A ↑l - x.ofLp l)) -/ ring
  --> ⊢ vol p * … = (a + b * A ↑k) * (c + d * A ↑l) * vol p - b * (c + d * A ↑l) / (2 * p) * 0 - a * d / (2 * p) * 0 - b * d / (2 * p) * -((if k = l then 1 else 0) * vol p)
  · split_ifs <;> ring
def DD (k : ℕ) (f : Fn) : Fn := if h : k < 3 then pd (unit ⟨k,h⟩) f else f
lemma DD_f (k : Fin 3) (f) : DD k f = pd (unit k) f := by simp [DD]
lemma DD3 (f) : DD 3 f = f := rfl
@[fun_prop] lemma DD_r (k) {f} (h : Trial f) : Rapid (DD k f) := by unfold DD; split_ifs <;> fun_prop
lemma DD_g (k i x) : DD k (ga i) x = ((if k < 3 then 2*ex i*ce i k else 1)+(if k < 3 then -2*ex i else 0)*x (Fin.ofNat 3 k))*ga i x := by
  unfold DD; split_ifs with h
  --> h : k < 3
  --> ⊢ pd (unit ⟨k, h⟩) (ga i) x = (2 * ex i * ce i k + -2 * ex i * x.ofLp (Fin.ofNat 3 k)) * ga i x
  · rw [ga, gs_pd, show Fin.ofNat 3 k = ⟨k,h⟩ from Fin.ext (Nat.mod_eq_of_lt h)]; /-> ⊢ 2 * ex i * (ce i ↑⟨k, h⟩ - x.ofLp ⟨k, h⟩) * gs (ex i) (ce i) x = (2 * ex i * ce i k + -2 * ex i * x.ofLp ⟨k, h⟩) * gs (ex i) (ce i) x -/ ring
  --> h : ¬k < 3  ⊢ ga i x = (1 + 0 * x.ofLp (Fin.ofNat 3 k)) * ga i x
  · ring
lemma mo_eq (a b c d k l) : mo (a+1) b c d k l = wp (fun x => ga c x*ga d x) (DD k (ga (a+1))) (DD l (ga b)) := by
  have e (x) (u v : ℝ) : ga c x*ga d x*(u*ga (a+1) x*(v*ga b x)) = u*v*((ga (a+1) x*ga b x)*(ga c x*ga d x)) := by ring
  simp only [wp, DD_g, e]
  --> ⊢ mo (a + 1) b c d k l = ∫ (x : Space), ((if k < 3 then 2 * ex (a + 1) * ce (a + 1) k else 1) + (if k < 3 then -2 * ex (a + 1) else 0) * x.ofLp (Fin.ofNat 3 k)) * ((if l < 3 then 2 * ex b * ce b l else 1) + (if l < 3 then -2 * ex b else 0) * x.ofLp (Fin.ofNat 3 l)) * (ga (a + 1) x * ga b x * (ga c x * ga d x))
  simp only [ga_mul, mul_mul_mul_comm (pk _ _) (gs _ _ _), gs_mul (pe_n _ _) (pe_n _ _)]
  --> ⊢ mo (a + 1) b c d k l = ∫ (x : Space), … * (pk (a + 1) b * pk c d * (rexp (-(pe (a + 1) b * (pe c d / (pe (a + 1) b + pe c d))) * ∑ k ∈ range 3, (pc (a + 1) b k - pc c d k) ^ 2) * gs (pe (a + 1) b + pe c d) (fun k => pc (a + 1) b k + pe c d / (pe (a + 1) b + pe c d) * (pc c d k - pc (a + 1) b k)) x))
  have e (u v p q r s : ℝ) : u*v*(p*q*(exp r*s)) = p*q*exp r*(u*v*s) := by ring
  simp only [e, integral_const_mul, (gs_m (add_pos_of_pos_of_nonneg (pe_p a b) (pe_n c d)) _ _ _ _ _ _ _).e, mo, o4]
  rw [mul_assoc _ (vol _)]; congr 2
  generalize pe (a+1) b + pe c d = s
  --> s : ℝ  ⊢ (long)
  simp only [Fin.ext_iff, Fin.val_ofNat]
  by_cases hk : k < 3 <;> by_cases hl : l < 3 <;> simp only [hk, hl, Nat.mod_eq_of_lt, if_true, if_false, true_and, false_and] <;> split_ifs <;> first | omega | ring
lemma o4_eq (a b c) : o4 (a+1) b c 0 = wp (ga c) (ga (a+1)) (ga b) := by simpa [mo, DD3, ga0] using mo_eq a b c 0 3 3
lemma ov_eq (a b) : ov (a+1) b = ip (ga (a+1)) (ga b) := by simp [ov, o4_eq, wp, ip, ga0]
lemma ki_eq (a b) : ki (a+1) b = TT (ga (a+1)) (ga b) := by simp only [ki, mo_eq, ga0, mul_one, wp1, sum_range, DD_f, TT]
lemma gem_i (a b c d) {t} (ht : 0 ≤ t) : HasI (fun y => ga (b+1) y*ga d y*wp (fun x => exp (-t*‖x-y‖^2)) (ga (a+1)) (ga c))
    (pk (a+1) c*pk (b+1) d*gem (pe (a+1) c*pe (b+1) d) (pe (a+1) c+pe (b+1) d) (-(pe (a+1) c*pe (b+1) d)*∑ k ∈ range 3, (pc (b+1) d k-pc (a+1) c k)^2) t) := by
  simp only [wp, ga_mul]
  --> ⊢ HasI (fun y => pk (b + 1) d * gs (pe (b + 1) d) (pc (b + 1) d) y * ∫ (x : Space), rexp (-t * ‖x - y‖ ^ 2) * (pk (a + 1) c * gs (pe (a + 1) c) (pc (a + 1) c) x)) …
  have hp := pe_p a c; have hq := pe_p b d
  --> hp : 0 < pe (a + 1) c;  hq : 0 < pe (b + 1) d
  generalize pe (a+1) c = p at *; generalize pe (b+1) d = q at *
  --> p : ℝ;  hp : 0 < p;  q : ℝ;  hq : 0 < q
  --> ⊢ HasI (fun y => pk (b + 1) d * gs q (pc (b + 1) d) y * ∫ (x : Space), rexp (-t * ‖x - y‖ ^ 2) * (pk (a + 1) c * gs p (pc (a + 1) c) x)) (pk (a + 1) c * pk (b + 1) d * gem (p * q) (p + q) (-(p * q) * …) t)
  generalize pc (a+1) c = A, pc (b+1) d = B, pk (a+1) c = K, pk (b+1) d = L
  --> A B : ℕ → ℝ;  K L : ℝ
  --> ⊢ HasI (fun y => L * gs q B y * ∫ (x : Space), rexp (-t * ‖x - y‖ ^ 2) * (K * gs p A x)) (K * L * gem (p * q) (p + q) (-(p * q) * ∑ k ∈ range 3, (B k - A k) ^ 2) t)
  have hm : 0 ≤ p*(t/(p+t)) := by positivity
  have h := (((gs_i (add_pos_of_pos_of_nonneg hq hm) _).mul _).to (gs_mul hq.le hm B A) rfl).mul (K*L*vol (p+t))
  --> h : HasI (fun x => K * L * vol (p + t) * (gs q B x * gs (p * (t / (p + t))) A x)) (K * L * vol (p + t) * (rexp (-(q * (p * (t / (p + t)) / (q + p * (t / (p + t))))) * ∑ k ∈ range 3, (B k - A k) ^ 2) * vol (q + p * (t / (p + t)))))
  refine h.to (fun y => ?_) ?_
  --> y : Space  ⊢ … = K * L * vol (p + t) * (gs q B y * gs (p * (t / (p + t))) A y)
  · obtain ⟨Y, rfl⟩ := vec_s y
    --> Y : ℕ → ℝ
    --> ⊢ L * gs q B (vec Y) * ∫ (x : Space), rexp (-t * ‖x - vec Y‖ ^ 2) * (K * gs p A x) = K * L * vol (p + t) * (gs q B (vec Y) * gs (p * (t / (p + t))) A (vec Y))
    have := ((((gs_i (add_pos_of_pos_of_nonneg hp ht) _).mul _).to (gs_mul hp.le ht A Y) rfl).mul K).to (g := fun x => exp (-t*‖x-vec Y‖^2)*(K*gs p A x)) (fun x => by unfold gs; ring) rfl
    --> this : HasI (fun x => rexp (-t * ‖x - vec Y‖ ^ 2) * (K * gs p A x)) (K * (rexp (-(p * (t / (p + t))) * ∑ k ∈ range 3, (A k - Y k) ^ 2) * vol (p + t)))
    rw [this.e, ← vec_d, norm_sub_rev]; unfold gs; /-> ⊢ L * rexp (-q * ‖vec Y - vec B‖ ^ 2) * (K * (rexp (-(p * (t / (p + t))) * ‖vec Y - vec A‖ ^ 2) * vol (p + t))) = K * L * vol (p + t) * (rexp (-q * ‖vec Y - vec B‖ ^ 2) * rexp (-(p * (t / (p + t))) * ‖vec Y - vec A‖ ^ 2)) -/ ring
  --> ⊢ K * L * … = K * L * vol (p + t) * (rexp (-(q * (p * (t / (p + t)) / (q + p * (t / (p + t))))) * ∑ k ∈ range 3, (B k - A k) ^ 2) * vol (q + p * (t / (p + t))))
  · have hD : 0 < p*q+t*(p+q) := by positivity
    have : pi3/((p*q+t*(p+q))*√(p*q+t*(p+q))) = vol (p+t)*vol (q+p*(t/(p+t))) := by
      rw [vol, vol, ← mul_pow, ← sqrt_mul (by positivity), show π/(p+t)*(π/(q+p*(t/(p+t)))) = π^2/(p*q+t*(p+q)) by field_simp; /-> ⊢ p * q + t * (p + q) = (p + t) * q + p * t -/ ring,
        sqrt_div (by positivity), sqrt_sq pi_pos.le, div_pow, pow_succ √_, sq_sqrt hD.le, pi3]
    simp only [gem, this]
    --> ⊢ K * L * (vol (p + t) * vol (q + p * (t / (p + t))) * rexp (… * t / (p * q + t * (p + q)))) = …
    generalize ∑ k ∈ range 3, (B k-A k)^2 = z
    --> z : ℝ
    --> ⊢ K * L * (… * rexp (-(p * q) * z * t / (p * q + t * (p + q)))) = K * L * vol (p + t) * (rexp (… * z) * vol (q + p * (t / (p + t))))
    rw [show -(p*q)*z*t/(p*q+t*(p+q)) = -(q*(p*(t/(p+t))/(q+p*(t/(p+t)))))*z by field_simp; ring]; /-> ⊢ K * L * (… * …) = K * L * vol (p + t) * (rexp (-(q * (p * (t / (p + t)) / (q + p * (t / (p + t))))) * z) * vol (q + p * (t / (p + t)))) -/ ring
lemma boys_i {m} (hp : 0 < p) (hm : 0 < m) (l : ℝ) (A C) : HasI (fun y => gs p A y*boys 0 (m*‖l•y+vec C‖^2))
    (vol p*√(p/(p+m*l^2))*boys 0 (m*(p/(p+m*l^2))*∑ k ∈ range 3, (l*A k+C k)^2)) := by
  rw [show ∑ k ∈ range 3, (l*A k+C k)^2 = ‖l•vec A+vec C‖^2 by simp [nsq, vec, sum_range_succ]]
  --> ⊢ HasI … (vol p * √(p / (p + m * l ^ 2)) * boys 0 (m * (p / (p + m * l ^ 2)) * ‖l • vec A + vec C‖ ^ 2))
  by_cases hl : l = 0
  --> hl : l = 0
  · simpa [hl, hp.ne', mul_comm] using (gs_i hp A).mul (boys 0 (m*‖vec C‖^2))
  --> hl : ¬l = 0
  obtain ⟨μ, h0, h2⟩ : ∃ μ : ℝ, 0 < μ ∧ m*l^2 = μ^2 := ⟨√(m*l^2), by positivity, (sq_sqrt (by positivity)).symm⟩
  obtain ⟨Z, e⟩ : ∃ Z, ∀ y, ‖l•y+vec C‖^2 = l^2*‖y-Z‖^2 := ⟨-l⁻¹•vec C, fun y => by simp [nsq]; /-> y : Space  ⊢ (l * y.ofLp 0 + (vec C).ofLp 0) ^ 2 + (l * y.ofLp 1 + (vec C).ofLp 1) ^ 2 + (l * y.ofLp 2 + (vec C).ofLp 2) ^ 2 = l ^ 2 * ((y.ofLp 0 + l⁻¹ * (vec C).ofLp 0) ^ 2 + (y.ofLp 1 + l⁻¹ * (vec C).ofLp 1) ^ 2 + (y.ofLp 2 + l⁻¹ * (vec C).ofLp 2) ^ 2) -/ field_simp⟩
  have I : HasI _ _ := ⟨?_, hermiteGauss_softCoulomb (l := 0) (C := Z) (P := vec A) hp h0.le⟩
  --> I : HasI (fun x => softCoulomb μ ‖x - Z‖ * hermiteGauss p 0 (vec A - x)) (2 * π / p * (μ / √(p + μ ^ 2)) * hermiteCoulomb 0 (p * μ ^ 2 / (p + μ ^ 2)) 0 (vec A - Z))
  · refine (I.mul (√π/(2*μ))).to (fun y => ?_) ?_
    --> y : Space  ⊢ … = √π / (2 * μ) * (softCoulomb μ ‖y - Z‖ * hermiteGauss p 0 (vec A - y))
    · rw [e, ← mul_assoc m, h2, softCoulomb_eq_boys, gs_h]; /-> ⊢ hermiteGauss p 0 (vec A - y) * boys 0 (μ ^ 2 * ‖y - Z‖ ^ 2) = √π / (2 * μ) * (2 * μ / √π * boys 0 (μ ^ 2 * ‖y - Z‖ ^ 2) * hermiteGauss p 0 (vec A - y)) -/ field_simp
    --> ⊢ vol p * √(p / (p + m * l ^ 2)) * … = √π / (2 * μ) * (2 * π / p * (μ / √(p + μ ^ 2)) * hermiteCoulomb 0 (p * μ ^ 2 / (p + μ ^ 2)) 0 (vec A - Z))
    · rw [hc0, e, h2, show m*(p/(p+μ^2))*(l^2*‖vec A-Z‖^2) = p*μ^2/(p+μ^2)*‖vec A-Z‖^2 by rw [← h2]; /-> ⊢ m * (p / (p + m * l ^ 2)) * (l ^ 2 * ‖vec A - Z‖ ^ 2) = p * (m * l ^ 2) / (p + m * l ^ 2) * ‖vec A - Z‖ ^ 2 -/ ring,
        vol, pow_succ √_, sq_sqrt (by positivity), sqrt_div hp.le, sqrt_div pi_pos.le]; /-> ⊢ π / p * (√π / √p) * (√p / √(p + μ ^ 2)) * boys 0 (p * μ ^ 2 / (p + μ ^ 2) * ‖vec A - Z‖ ^ 2) = √π / (2 * μ) * (2 * π / p * (μ / √(p + μ ^ 2)) * boys 0 (p * μ ^ 2 / (p + μ ^ 2) * ‖vec A - Z‖ ^ 2)) -/ field_simp
  --> ⊢ Integrable (fun x => softCoulomb μ ‖x - Z‖ * hermiteGauss p 0 (vec A - x)) volume
  · simp only [← gs_h]
    --> ⊢ Integrable (fun x => softCoulomb μ ‖x - Z‖ * gs p A x) volume
    refine (gs_i hp A).i.bdd_mul (Continuous.aestronglyMeasurable ?_) (.of_forall fun x => abs_softCoulomb_le h0.le _)
    --> ⊢ Continuous fun x => softCoulomb μ ‖x - Z‖
    unfold softCoulomb; /-> ⊢ Continuous fun x => 2 / √π * ∫ (t : ℝ) in 0..μ, rexp (-t ^ 2 * ‖x - Z‖ ^ 2) -/ fun_prop
lemma ee_i (a b c d) {t u} (ht : 0 ≤ t) (hu : 0 ≤ u) : HasI (fun y => ga (b+1) y*ga d y*
    CC (fun x => ga (a+1) x*exp (-t*‖x-y‖^2)) (fun x => ga (c+1) x*exp (-u*‖x-y‖^2))) (ee (a+1) (b+1) (c+1) d t u) := by
  have ha := ex_p a; have hc := ex_p c; have hb := pe_p b d
  --> ha : 0 < ex (a + 1);  hc : 0 < ex (c + 1);  hb : 0 < pe (b + 1) d
  simp only [ee, f0_eq, ga_mul]; simp only [ga]
  generalize ex (a+1) = p at *; generalize ex (c+1) = q at *; generalize pe (b+1) d = s at *
  --> p : ℝ;  ha : 0 < p;  q : ℝ;  hc : 0 < q;  s : ℝ;  hb : 0 < s  ⊢ (long)
  generalize ce (a+1) = A, ce (c+1) = C, pc (b+1) d = B, pk (b+1) d = K
  --> A C B : ℕ → ℝ;  K : ℝ  ⊢ (long)
  refine ((boys_i (by positivity) (by positivity) _ _ _).mul _).to (fun y => ?_) rfl
  --> y : Space  ⊢ (long)
  obtain ⟨Y, rfl⟩ := vec_s y
  --> Y : ℕ → ℝ  ⊢ (long)
  change _ * CC (fun x => gs p A x*gs t Y x) (fun x => gs q C x*gs u Y x) = _
  simp only [gs_mul ha.le ht, gs_mul hc.le hu]
  have e (m A) : exp (-m*∑ k ∈ range 3, (A k-Y k)^2) = gs m A (vec Y) := by rw [← vec_d, norm_sub_rev]; /-> ⊢ rexp (-m * ‖vec Y - vec A‖ ^ 2) = gs m A (vec Y) -/ rfl
  rw [gs_cc (by positivity) (by positivity), e, e]
  have r (a b c d : ℝ) : K*a*(b*c*d) = K*d*(a*b*c) := by ring
  rw [r, gs_mul hb.le (by positivity), mul_assoc (exp _), gs_mul (by positivity) (by positivity)]
  have : ∑ k ∈ range 3, (A k+t/(p+t)*(Y k-A k)-(C k+u/(q+u)*(Y k-C k)))^2 = ‖(t/(p+t)-u/(q+u))•vec Y+vec fun k => (1-t/(p+t))*A k-(1-u/(q+u))*C k‖^2 := by
    generalize t/(p+t) = v, u/(q+u) = w
    --> v w : ℝ
    --> ⊢ ∑ k ∈ range 3, (A k + v * (Y k - A k) - (C k + w * (Y k - C k))) ^ 2 = ‖(v - w) • vec Y + vec fun k => (1 - v) * A k - (1 - w) * C k‖ ^ 2
    simp [nsq, vec, sum_range_succ]; /-> ⊢ (A 0 + v * (Y 0 - A 0) - (C 0 + w * (Y 0 - C 0))) ^ 2 + (A 1 + v * (Y 1 - A 1) - (C 1 + w * (Y 1 - C 1))) ^ 2 + (A 2 + v * (Y 2 - A 2) - (C 2 + w * (Y 2 - C 2))) ^ 2 = ((v - w) * Y 0 + ((1 - v) * A 0 - (1 - w) * C 0)) ^ 2 + ((v - w) * Y 1 + ((1 - v) * A 1 - (1 - w) * C 1)) ^ 2 + ((v - w) * Y 2 + ((1 - v) * A 2 - (1 - w) * C 2)) ^ 2 -/ ring
  simp only [cou, f0_eq, this]; ac_rfl
lemma poinc (i) {u} (hu : Trial u) : wp (ga (i+1)) u u ≤ ip (ga (i+1)) u^2/vol (ex (i+1)) + (∑ k, wp (ga (i+1)) (pd (unit k) u) (pd (unit k) u))/(2*ex (i+1)) := by
  rw [← wgrad (ga_s _).weight hu]
  --> ⊢ wp (ga (i + 1)) u u ≤ … + (∫ (x : Space), ga (i + 1) x * gradSq u x) / (2 * ex (i + 1))
  have hp := ex_p i
  --> hp : 0 < ex (i + 1)
  unfold ga; generalize ex (i+1) = p at *; generalize ce (i+1) = A
  --> p : ℝ;  hp : 0 < p;  A : ℕ → ℝ
  --> ⊢ wp (gs p A) u u ≤ ip (gs p A) u ^ 2 / vol p + (∫ (x : Space), gs p A x * gradSq u x) / (2 * p)
  have h := gaussian_poincare hp (vec A) 1 hu
  --> h : (2 * p * ↑1 * ∫ (x : Space), rexp (-p * ‖x - vec A‖ ^ 2) * u x ^ 2) - ∑ m ∈ shellsBelow 1, 2 * p * (↑1 - ↑(m 0) - ↑(m 1) - ↑(m 2)) * (∫ (x : Space), oscillatorState (fun x => p) (vec A) m x * rexp (-(p / 2) * ‖x - vec A‖ ^ 2) * u x) ^ 2 ≤ ∫ (x : Space), rexp (-p * ‖x - vec A‖ ^ 2) * gradSq u x
  have e (x) : oscillatorState (fun _ => p) (vec A) 0 x*exp (-(p/2)*‖x-vec A‖^2) = √√(p/π)^3*gs p A x := by
    simp only [oscillatorState, oscillatorMode, Pi.zero_apply, Polynomial.hermite_zero, map_one, Nat.factorial_zero, Nat.cast_one, div_one, mul_one, prod_mul_distrib, ← exp_sum, prod_const, card_univ, Fintype.card_fin, mul_assoc, ← exp_add, gs, nsq, Fin.sum_univ_three, PiLp.sub_apply]
    --> ⊢ √√(p / π) ^ 3 * rexp (-(p / 2) * (x.ofLp 0 - (vec A).ofLp 0) ^ 2 + -(p / 2) * (x.ofLp 1 - (vec A).ofLp 1) ^ 2 + -(p / 2) * (x.ofLp 2 - (vec A).ofLp 2) ^ 2 + -(p / 2) * ((x.ofLp 0 - (vec A).ofLp 0) ^ 2 + (x.ofLp 1 - (vec A).ofLp 1) ^ 2 + (x.ofLp 2 - (vec A).ofLp 2) ^ 2)) = √√(p / π) ^ 3 * rexp (-p * ((x.ofLp 0 - (vec A).ofLp 0) ^ 2 + (x.ofLp 1 - (vec A).ofLp 1) ^ 2 + (x.ofLp 2 - (vec A).ofLp 2) ^ 2))
    congr 2; /-> ⊢ -(p / 2) * (x.ofLp 0 - (vec A).ofLp 0) ^ 2 + -(p / 2) * (x.ofLp 1 - (vec A).ofLp 1) ^ 2 + -(p / 2) * (x.ofLp 2 - (vec A).ofLp 2) ^ 2 + -(p / 2) * ((x.ofLp 0 - (vec A).ofLp 0) ^ 2 + (x.ofLp 1 - (vec A).ofLp 1) ^ 2 + (x.ofLp 2 - (vec A).ofLp 2) ^ 2) = -p * ((x.ofLp 0 - (vec A).ofLp 0) ^ 2 + (x.ofLp 1 - (vec A).ofLp 1) ^ 2 + (x.ofLp 2 - (vec A).ofLp 2) ^ 2) -/ ring
  --> e : ∀ (x : Space), oscillatorState (fun x => p) (vec A) 0 x * rexp (-(p / 2) * ‖x - vec A‖ ^ 2) = √√(p / π) ^ 3 * gs p A x
  have v : (√√(p/π)^3)^2 = (vol p)⁻¹ := by rw [pow_right_comm, sq_sqrt (sqrt_nonneg _), vol, ← inv_pow, ← sqrt_inv, inv_div]
  rw [show shellsBelow 1 = {0} by ext m; simp [mem_shellsBelow, funext_iff, Fin.forall_fin_succ, and_assoc], sum_singleton] at h
  --> h : … - 2 * p * (↑1 - ↑(0 0) - ↑(0 1) - ↑(0 2)) * (∫ (x : Space), oscillatorState (fun x => p) (vec A) 0 x * rexp (-(p / 2) * ‖x - vec A‖ ^ 2) * u x) ^ 2 ≤ …
  simp only [e] at h
  --> h : … - … * (∫ (x : Space), √√(p / π) ^ 3 * gs p A x * u x) ^ 2 ≤ …
  simp only [mul_assoc, integral_const_mul, mul_pow, v, Pi.zero_apply, Nat.cast_zero, Nat.cast_one, sq (u _)] at h
  --> h : 2 * (p * (1 * ∫ (x : Space), rexp (-p * ‖x - vec A‖ ^ 2) * (u x * u x))) - 2 * (p * ((1 - 0 - 0 - 0) * ((vol p)⁻¹ * (∫ (a : Space), gs p A a * u a) ^ 2))) ≤ …
  rw [← sub_le_iff_le_add', le_div_iff₀ (by positivity)]
  --> ⊢ (wp (gs p A) u u - ip (gs p A) u ^ 2 / vol p) * (2 * p) ≤ ∫ (x : Space), gs p A x * gradSq u x
  simp only [wp, ip, gs] at h ⊢; /-> h : … - 2 * (p * ((1 - 0 - 0 - 0) * ((vol p)⁻¹ * (∫ (a : Space), rexp (-p * ‖a - vec A‖ ^ 2) * u a) ^ 2))) ≤ …  ⊢ ((∫ (x : Space), rexp (-p * ‖x - vec A‖ ^ 2) * (u x * u x)) - (∫ (x : Space), rexp (-p * ‖x - vec A‖ ^ 2) * u x) ^ 2 / vol p) * (2 * p) ≤ ∫ (x : Space), rexp (-p * ‖x - vec A‖ ^ 2) * gradSq u x -/ linear_combination h
end Mu
end
end

-- Module Up
def Up.Facts : Prop :=
  ((0 : ℝ) < Numerics.«uk») ∧
  (∀ «i» : ℕ, «i» < Numerics.«UN» → (((∑ «j» ∈ Finset.range Numerics.«UN», (|(Numerics.«us» (0 : ℕ) «i» «j»)|)) < ((2 : ℝ) * (Numerics.«us» (0 : ℕ) «i» «i»))) ∧ (((Real.sqrt Numerics.«uk») * (∑ «j» ∈ Finset.range Numerics.«UN», (|(Numerics.«us» (0 : ℕ) «i» «j»)|))) < (1 : ℝ)))) ∧
  True
section
noncomputable section
namespace Mu
open QM Real Finset Numerics
def RN (s : ℕ) : Space := !₂[nx s/1000, ny s/1000, 0]
def VN : Fn := lc (range 6) nz fun s x => 1/‖x-RN s‖
@[fun_prop] lemma VN_w : Weight VN := by unfold VN lc; /-> ⊢ Weight fun x => ∑ i ∈ range 6, nz i * (fun s x => 1 / ‖x - RN s‖) i x -/ fun_prop
def hh (f g : Fn) := TT f g - 2*wp VN f g
def mu (f g : Fn) : Fn := fun x => f x*g x
@[fun_prop] lemma mu_r {f g : Fn} (h : Rapid f) (k : Slow g) : Rapid (mu f g) := h.mul_slow k
lemma mu_c (f g) : mu f g = mu g f := funext fun _ => mul_comm _ _
lemma selfR (f) : selfRepulsion f = 2*π*CC f f := by unfold selfRepulsion CC; field_simp; /-> ⊢ (∫ (r : Space) (r' : Space), f r * f r' / ‖r - r'‖) * 4 = (∫ (r : Space) (r' : Space), f r * f r' / ‖r - r'‖) * 2 ^ 2 -/ ring
lemma mull {n} (w : Fin n → ℝ) (φ : Fin n → Fn) (h : ∀ i, Trial (φ i)) : muller nuclei w φ = enn + ∑ i, w i*hh (φ i) (φ i) +
    8*π*CC (lc univ w fun i => mu (φ i) (φ i)) (lc univ w fun i => mu (φ i) (φ i)) - 4*π*∑ i, ∑ j, √(w i*w j)*CC (mu (φ i) (φ j)) (mu (φ i) (φ j)) := by
  have a : nuclearRepulsion nuclei = enn := by
    simp only [nuclearRepulsion, nuclei, List.map, List.sum_cons, List.sum_nil, enn, sum_range_succ, sum_range_zero, EuclideanSpace.norm_eq, Fin.sum_univ_three]
    norm_num [nx, ny, nz, Matrix.cons_val_two, -Real.sqrt_div, -Real.sqrt_div']; ring
  have b (r) : (nuclei.map fun n => n.1/‖r-n.2‖).sum = VN r := by
    norm_num [nuclei, VN, lc, sum_range_succ, RN, nx, ny, nz]; ring
  have c (i) : gradientEnergy (φ i) = TT (φ i) (φ i)/2 := by rw [← TTg (h i), ← integral_div]; simp only [gradSq, sum_div]; /-> ⊢ gradientEnergy (φ i) = ∫ (a : Space), ∑ i_1, pd (unit i_1) (φ i) a ^ 2 / 2 -/ rfl
  have d : ∫ r, VN r*(2*∑ i, w i*φ i r^2) = 2*∑ i, w i*wp VN (φ i) (φ i) := by
    simp only [mul_sum, mul_left_comm (VN _), sq, wp, ← integral_const_mul]; rw [integral_finsetSum]; intros; /-> i✝ : Fin n;  a✝ : i✝ ∈ univ  ⊢ Integrable (fun r => 2 * (w i✝ * (φ i✝ r * (VN r * φ i✝ r)))) volume -/ fun_prop
  have e : (fun r => 2*∑ i, w i*φ i r^2) = fun r => 2*lc univ w (fun i => mu (φ i) (φ i)) r := by simp only [lc, mu, sq]
  simp only [muller, hartree, electrostatic, a, b, c, d, selfR, show ∀ f g : Fn, f*g = mu f g from fun _ _ => rfl]
  --> ⊢ 2 * ∑ x, w x * (TT (φ x) (φ x) / 2) + ((enn + 2 * π * CC (fun r => 2 * ∑ i, w i * φ i r ^ 2) fun r => 2 * ∑ i, w i * φ i r ^ 2) - 2 * ∑ i, w i * wp VN (φ i) (φ i)) - 2 * ∑ x, ∑ x_1, √(w x * w x_1) * (2 * π * CC (mu (φ x) (φ x_1)) (mu (φ x) (φ x_1))) = …
  rw [e, CCB.mul, CCB.comm (by fun_prop) (by fun_prop), CCB.mul]
  --> ⊢ 2 * ∑ x, w x * (TT (φ x) (φ x) / 2) + (enn + 2 * π * (2 * (2 * …)) - 2 * ∑ i, w i * wp VN (φ i) (φ i)) - 2 * ∑ x, ∑ x_1, √(w x * w x_1) * (2 * π * CC (mu (φ x) (φ x_1)) (mu (φ x) (φ x_1))) = enn + ∑ i, w i * hh (φ i) (φ i) + 8 * π * CC (lc univ w fun i => mu (φ i) (φ i)) (lc univ w fun i => mu (φ i) (φ i)) - …
  simp only [hh, mul_sub, sum_sub_distrib, mul_left_comm (w _) 2, mul_left_comm (√_) (2*π), ← mul_sum, ← mul_div_assoc, ← sum_div]; /-> ⊢ (2 * ∑ i, w i * TT (φ i) (φ i)) / 2 + … - 2 * (2 * π * ∑ i, ∑ i_1, √(w i * w i_1) * CC (mu (φ i) (φ i_1)) (mu (φ i) (φ i_1))) = enn + (∑ x, w x * TT (φ x) (φ x) - 2 * ∑ i, w i * wp VN (φ i) (φ i)) + … - … -/ ring
def pr {ι} (f : ι → Fn) (p : ι × ι) := mu (f p.1) (f p.2)
def den {n} (f : Fin n → Fn) := lc univ (fun p : Fin n × Fin n => ip (f p.1) (f p.2)) (pr f)
def xc (G : Space → Space → ℝ) := (∫ x, ∫ y, G x y^2/‖x-y‖)/(4*π)
lemma xc_sum {ι} (s : Finset ι) (c : ι → ℝ) (f g : ι → Fn) (hf : ∀ i, Rapid (f i)) (hg : ∀ i, Rapid (g i)) {G}
    (h : ∀ x y, G x y^2 = ∑ i ∈ s, c i*(f i x*g i y)) : xc G = ∑ i ∈ s, c i*CC (f i) (g i) := by
  have I (i) (_ : i ∈ s) := (cint (hf i) (hg i)).const_mul (c i)
  --> I : ∀ i ∈ s, Integrable (fun x => c i * (f i x.1 * g i x.2 / ‖x.1 - x.2‖)) (volume.prod volume)
  simp only [xc, h, sum_div, mul_div_assoc (c _)]
  --> ⊢ (∫ (x : Space) (y : Space), ∑ x_1 ∈ s, c x_1 * (f x_1 x * g x_1 y / ‖x - y‖)) / (4 * π) = ∑ i ∈ s, c i * CC (f i) (g i)
  rw [← integral_prod _ (integrable_finsetSum s I), integral_finsetSum s I]
  --> ⊢ (∑ i ∈ s, ∫ (a : Space × Space), c i * (f i a.1 * g i a.2 / ‖a.1 - a.2‖) ∂volume.prod volume) / (4 * π) = ∑ i ∈ s, c i * CC (f i) (g i)
  simp only [integral_const_mul, integral_prod _ (cint (hf _) (hg _)), sum_div, CC, mul_div_assoc (c _)]
def ker {n} (f : Fin n → Fn) (x y : Space) := ∑ i, f i x*f i y
lemma xc_d {n} (c : Fin n → ℝ) {f : Fin n → Fn} (h : ∀ i, Trial (f i)) : xc (fun x y => ∑ i, c i*(f i x*f i y)) = ∑ i, ∑ j, c i*c j*CC (mu (f i) (f j)) (mu (f i) (f j)) := by
  rw [← Fintype.sum_prod_type']; apply xc_sum _ _ _ _ (by intro; fun_prop) (by intro; /-> i✝ : Fin n × Fin n  ⊢ Rapid (mu (f i✝.1) (f i✝.2)) -/ fun_prop)
  --> ⊢ ∀ (x y : Space), (∑ i, c i * (f i x * f i y)) ^ 2 = ∑ i, c i.1 * c i.2 * (mu (f i.1) (f i.2) x * mu (f i.1) (f i.2) y)
  intro x y; simp only [sq, sum_mul_sum, Fintype.sum_prod_type, mu]; congr! 2; /-> x y : Space;  x✝¹ : Fin n;  a✝¹ : x✝¹ ∈ univ;  x✝ : Fin n;  a✝ : x✝ ∈ univ  ⊢ c x✝¹ * (f x✝¹ x * f x✝¹ y) * (c x✝ * (f x✝ x * f x✝ y)) = c x✝¹ * c x✝ * (f x✝¹ x * f x✝ x * (f x✝¹ y * f x✝ y)) -/ ring
lemma xc_k {n} {f : Fin n → Fn} (h : ∀ i, Trial (f i)) : xc (ker f) = ∑ i, ∑ j, CC (mu (f i) (f j)) (mu (f i) (f j)) := by
  unfold ker; /-> ⊢ (xc fun x y => ∑ i, f i x * f i y) = ∑ i, ∑ j, CC (mu (f i) (f j)) (mu (f i) (f j)) -/ simpa using xc_d (fun _ => 1) h
def nk {n} (f : Fin n → Fn) := 21/2/∑ i, ∑ j, ip (f i) (f j)*ip (f i) (f j)
def EE {n} (f : Fin n → Fn) := enn+nk f*(∑ i, ∑ j, ip (f i) (f j)*hh (f i) (f j)+(8*π*nk f*CC (den f) (den f)-4*π*xc (ker f)))
def OK {n} (f : Fin n → Fn) := 0 < nk f ∧ ∀ i, ∑ j, |ip (f i) (f j)| < 2*ip (f i) (f i) ∧ √(nk f)*∑ j, |ip (f i) (f j)| < 1
lemma hh_lr {ι : Type} {s : Finset ι} {c d} {F : ι → Fn} (hF : ∀ i, Trial (F i)) (dF : ∀ i, Differentiable ℝ (F i)) : hh (lc s c F) (lc s d F) = ∑ i ∈ s, c i * ∑ j ∈ s, hh (F i) (F j) * d j := by
  have r (i) := (hF i).rapid
  --> r : ∀ (i : ι), Rapid (F i)
  simp only [hh, TT_lr hF dF, (wpB VN_w).lr r r, mul_sum, ← sum_sub_distrib]; congr! 2; /-> x✝¹ : ι;  a✝¹ : x✝¹ ∈ s;  x✝ : ι;  a✝ : x✝ ∈ s  ⊢ c x✝¹ * (TT (F x✝¹) (F x✝) * d x✝) - 2 * (c x✝¹ * (wp VN (F x✝¹) (F x✝) * d x✝)) = c x✝¹ * ((TT (F x✝¹) (F x✝) - 2 * wp VN (F x✝¹) (F x✝)) * d x✝) -/ ring
lemma spec {n} (S : Matrix (Fin n) (Fin n) ℝ) (h : ∀ i j, S i j = S j i) : ∃ (e : Fin n → ℝ) (V : Fin n → Fin n → ℝ),
    (∀ i a, ∑ b, S a b*V i b = e i*V i a) ∧ (∀ i j, ∑ a, V i a*V j a = if i = j then 1 else 0) ∧ (∀ a b, ∑ i, V i a*V i b = if a = b then 1 else 0) := by
  have H : S.IsHermitian := by ext i j; /-> i j : Fin n  ⊢ S.conjTranspose i j = S i j -/ exact h j i
  have o (i j) : ∑ a, H.eigenvectorBasis i a*H.eigenvectorBasis j a = if i = j then 1 else 0 := by
    rw [← orthonormal_iff_ite.1 H.eigenvectorBasis.orthonormal i j, PiLp.inner_apply]; /-> ⊢ … = ∑ i_1, inner ℝ ((H.eigenvectorBasis i).ofLp i_1) ((H.eigenvectorBasis j).ofLp i_1) -/ simp [mul_comm]
  refine ⟨H.eigenvalues, fun i a => H.eigenvectorBasis i a, fun i a => congrFun (H.mulVec_eigenvectorBasis i) a, o, fun a b => ?_⟩
  --> a b : Fin n
  --> ⊢ ∑ i, (fun i a => (H.eigenvectorBasis i).ofLp a) i a * (fun i a => (H.eigenvectorBasis i).ofLp a) i b = if a = b then 1 else 0
  let V : Matrix (Fin n) (Fin n) ℝ := .of fun i a => H.eigenvectorBasis i a
  have : V*V.transpose = 1 := by ext i j; /-> i j : Fin n  ⊢ (V * V.transpose) i j = 1 i j -/ exact o i j
  exact Matrix.ext_iff.2 (show V.transpose*V = 1 from mul_eq_one_comm.1 this) a b
def ES := {E | ∃ (n : ℕ) (w : Fin n → ℝ) (φ : Fin n → Fn), IsDensityMatrix 21 w φ ∧ E = muller nuclei w φ}
lemma EE_mem {n} {f : Fin n → Fn} (T : ∀ i, Test (f i)) (ok : OK f) : EE f ∈ ES := by
  have t (i) := (T i).trial
  --> t : ∀ (i : Fin n), Trial (f i)
  have r (i) := (T i).rapid
  --> r : ∀ (i : Fin n), Rapid (f i)
  have k0 := ok.1
  --> k0 : 0 < nk f
  obtain ⟨e, V, ev, o1, o2⟩ := spec (fun i j => ip (f i) (f j)) fun _ _ => ipc _ _
  --> e : Fin n → ℝ;  V : Fin n → Fin n → ℝ
  --> ev : ∀ (i a : Fin n), ∑ b, ip (f a) (f b) * V i b = e i * V i a
  --> o1 : ∀ (i j : Fin n), ∑ a, V i a * V j a = if i = j then 1 else 0
  --> o2 : ∀ (a b : Fin n), ∑ i, V i a * V i b = if a = b then 1 else 0
  have eb (i) : 0 < e i ∧ √(nk f)*e i < 1 := by
    obtain ⟨a, ha⟩ := eigenvalue_mem_ball (A := .of fun i j => ip (f i) (f j)) (μ := e i) (Module.End.hasEigenvalue_of_hasEigenvector (x := V i) ⟨Module.End.mem_eigenspace_iff.2 (funext (ev i)), fun h => by simpa [h] using o1 i i⟩)
    --> a : Fin n
    --> ha : e i ∈ Metric.closedBall (Matrix.of (fun i j => ip (f i) (f j)) a a) (∑ j ∈ univ.erase a, ‖Matrix.of (fun i j => ip (f i) (f j)) a j‖)
    simp [Real.dist_eq, abs_of_nonneg (ip0 _), abs_le] at ha
    --> ha : ip (f a) (f a) ≤ e i - ip (f a) (f a) + ∑ j, |ip (f a) (f j)| ∧ e i ≤ ∑ j, |ip (f a) (f j)|
    exact ⟨by linarith [(ok.2 a).1], lt_of_le_of_lt (by gcongr; linarith) (ok.2 a).2⟩
  have ep (i) := (eb i).1
  --> ep : ∀ (i : Fin n), 0 < e i
  obtain ⟨φ, hφ⟩ : ∃ φ : Fin n → Fn, φ = fun i => lc univ (fun a => V i a/√(e i)) f := ⟨_, rfl⟩
  have P (i) : Test (φ i) := by rw [hφ]; unfold lc; /-> ⊢ Test ((fun i x => ∑ i_1, (fun a => V i a / √(e i)) i_1 * f i_1 x) i) -/ fun_prop
  have on (i j) : ip (φ i) (φ j) = if i = j then 1 else 0 := by
    simp only [hφ, ipB.lr r r, ← mul_div_assoc, div_mul_eq_mul_div, ← sum_div, ev, mul_left_comm _ (e j), ← mul_sum, o1]
    --> ⊢ (e j * if i = j then 1 else 0) / √(e i) / √(e j) = if i = j then 1 else 0
    split_ifs with h <;> simp [h, (sqrt_pos.2 (ep j)).ne']
  have tr (B : Fin n → Fin n → ℝ) : ∑ i, nk f*e i^2*∑ a, V i a/√(e i)*∑ b, B a b*(V i b/√(e i)) = nk f*∑ a, ∑ b, ip (f a) (f b)*B a b := by
    have s (a b) : ip (f a) (f b) = ∑ i, e i*V i a*V i b := by
      simp only [← ev, sum_mul]; rw [sum_comm]; /-> ⊢ ip (f a) (f b) = ∑ y, ∑ x, ip (f a) (f y) * V x y * V x b -/ simp [mul_assoc, ← mul_sum, o2]
    simp only [s, mul_sum, sum_mul]; rw [sum_comm]; congr! 1; rw [sum_comm]; congr! 2 with b _ i
    --> x✝ : Fin n;  a✝² : x✝ ∈ univ;  b : Fin n;  a✝¹ : b ∈ univ;  i : Fin n;  a✝ : i ∈ univ
    --> ⊢ nk f * e i ^ 2 * (V i x✝ / √(e i) * (B x✝ b * (V i b / √(e i)))) = nk f * (e i * V i x✝ * V i b * B x✝ b)
    have := ep i; field_simp; rw [sq_sqrt this.le]; /-> this : 0 < e i  ⊢ e i * V i x✝ * B x✝ b * V i b = V i x✝ * e i * B x✝ b * V i b -/ ring
  refine ⟨n, fun i => nk f*e i^2, φ, ⟨⟨fun i => ⟨(P i).1, (P i).2⟩, on⟩, fun i => ⟨by positivity, ?_⟩, ?_⟩, ?_⟩
  --> i : Fin n  ⊢ (fun i => nk f * e i ^ 2) i ≤ 1
  · have := pow_le_one₀ (n := 2) (mul_nonneg (sqrt_nonneg _) (ep i).le) (eb i).2.le
    --> this : (√(nk f) * e i) ^ 2 ≤ 1
    rwa [mul_pow, sq_sqrt k0.le] at this
  --> ⊢ 2 * ∑ i, (fun i => nk f * e i ^ 2) i = ↑21
  · have := tr fun a b => ip (f a) (f b)
    --> this : ∑ i, nk f * e i ^ 2 * ∑ a, V i a / √(e i) * ∑ b, ip (f a) (f b) * (V i b / √(e i)) = nk f * ∑ a, ∑ b, ip (f a) (f b) * ip (f a) (f b)
    simp only [hφ, ipB.lr r r] at on
    --> on : ∀ (i j : Fin n), ∑ i_1, V i i_1 / √(e i) * ∑ j_1, ip (f i_1) (f j_1) * (V j j_1 / √(e j)) = if i = j then 1 else 0
    simp only [on, if_true, mul_one] at this
    --> this : ∑ x, nk f * e x ^ 2 = nk f * ∑ a, ∑ b, ip (f a) (f b) * ip (f a) (f b)
    rw [this, nk, div_mul_cancel₀]; norm_num; intro h; /-> h : ∑ i, ∑ j, ip (f i) (f j) * ip (f i) (f j) = 0  ⊢ False -/ simp [nk, h] at k0
  --> ⊢ EE f = muller nuclei (fun i => nk f * e i ^ 2) φ
  have a : ∑ i, nk f*e i^2*hh (φ i) (φ i) = nk f*∑ a, ∑ b, ip (f a) (f b)*hh (f a) (f b) := by
    simp only [hφ, hh_lr t fun i => (T i).differentiable, tr]
  have b : lc univ (fun i => nk f*e i^2) (fun i => mu (φ i) (φ i)) = fun x => nk f*den f x := by
    ext x; simp only [den, lc, Fintype.sum_prod_type, ← tr, mu, pr, hφ]; congr! 2; rw [sum_mul_sum]; simp only [mul_sum]; congr! 2; /-> x : Space;  x✝² : Fin n;  a✝² : x✝² ∈ univ;  x✝¹ : Fin n;  a✝¹ : x✝¹ ∈ univ;  x✝ : Fin n;  a✝ : x✝ ∈ univ  ⊢ V x✝² x✝¹ / √(e x✝²) * f x✝¹ x * (V x✝² x✝ / √(e x✝²) * f x✝ x) = V x✝² x✝¹ / √(e x✝²) * (f x✝¹ x * f x✝ x * (V x✝² x✝ / √(e x✝²))) -/ ring
  have c : ker f = fun x y => ∑ i, e i*(φ i x*φ i y) := by
    ext x y; trans ∑ a, ∑ b, (∑ i, V i a*V i b)*(f a x*f b y); /-> x y : Space  ⊢ ker f x y = ∑ a, ∑ b, (∑ i, V i a * V i b) * (f a x * f b y) -/ simp [o2, ker]
    --> x y : Space  ⊢ ∑ a, ∑ b, (∑ i, V i a * V i b) * (f a x * f b y) = ∑ i, e i * (φ i x * φ i y)
    symm; simp only [hφ, lc, sum_mul_sum]; simp only [mul_sum, sum_mul]; rw [sum_comm]; congr! 1; rw [sum_comm]; congr! 2 with b _ i
    --> x✝ : Fin n;  a✝² : x✝ ∈ univ;  b : Fin n;  a✝¹ : b ∈ univ;  i : Fin n;  a✝ : i ∈ univ
    --> ⊢ e i * (V i x✝ / √(e i) * f x✝ x * (V i b / √(e i) * f b y)) = V i x✝ * V i b * (f x✝ x * f b y)
    have := ep i; field_simp; rw [sq_sqrt this.le]; /-> this : 0 < e i  ⊢ e i * V i x✝ * f x✝ x * V i b * f b y = V i x✝ * e i * f x✝ x * V i b * f b y -/ ring
  have d (i j) : √(nk f*e i^2*(nk f*e j^2)) = nk f*(e i*e j) := by
    rw [← sqrt_sq (mul_pos k0 (mul_pos (ep i) (ep j))).le]; congr 1; /-> ⊢ nk f * e i ^ 2 * (nk f * e j ^ 2) = (nk f * (e i * e j)) ^ 2 -/ ring
  have rd : Rapid (den f) := by unfold den pr; /-> ⊢ Rapid (lc univ (fun p => ip (f p.1) (f p.2)) fun p => mu (f p.1) (f p.2)) -/ fun_prop
  rw [mull _ _ fun i => (P i).trial, a, b, CCB.mul, CCB.comm rd (rd.const_mul _), CCB.mul, EE, c, xc_d _ fun i => (P i).trial]
  --> ⊢ enn + nk f * (∑ i, ∑ j, ip (f i) (f j) * hh (f i) (f j) + (8 * π * nk f * CC (den f) (den f) - 4 * π * ∑ i, ∑ j, e i * e j * CC (mu (φ i) (φ j)) (mu (φ i) (φ j)))) = enn + nk f * ∑ a, ∑ b, ip (f a) (f b) * hh (f a) (f b) + 8 * π * (nk f * (nk f * CC (den f) (den f))) - 4 * π * ∑ i, ∑ j, √(nk f * e i ^ 2 * (nk f * e j ^ 2)) * CC (mu (φ i) (φ j)) (mu (φ i) (φ j))
  simp only [d]; simp only [mul_assoc (nk f), ← mul_sum]; /-> ⊢ … = enn + nk f * ∑ i, ∑ j, ip (f i) (f j) * hh (f i) (f j) + … - 4 * π * (nk f * ∑ i, ∑ i_1, e i * e i_1 * CC (mu (φ i) (φ i_1)) (mu (φ i) (φ i_1))) -/ ring
open Filter Topology in
lemma CC_t {F : ℕ → Fn} {f} (h : Converges F f) (hf : Rapid f) : Tendsto (fun n => CC (F n) (F n)) atTop (𝓝 (CC f f)) := by
  have r (n) : Rapid (F n) := ⟨h.1 n, fun k => (h.2 k).imp fun _ h => h n⟩
  have c : Converges (fun n (z : Space × Space) => F n z.1*F n z.2) fun z => f z.1*f z.2 := by
    refine ⟨fun n => ((r n).tensor (r n)).1, fun k => ?_, ?_⟩
    --> k : ℕ  ⊢ ∃ C, ∀ (n : ℕ) (x : Space × Space), (1 + ‖x‖) ^ k * |F n x.1 * F n x.2| ≤ C
    · obtain ⟨C, hC⟩ := h.2 k
      --> C : ℝ;  hC : ∀ (n : ℕ) (x : Space), (1 + ‖x‖) ^ k * |F n x| ≤ C
      refine ⟨C*C, fun n z => le_trans ?_ (mul_le_mul (hC n z.1) (hC n z.2) (by positivity) (le_trans (by positivity) (hC 0 0)))⟩
      --> n : ℕ;  z : Space × Space
      --> ⊢ (1 + ‖z‖) ^ k * |F n z.1 * F n z.2| ≤ (1 + ‖z.1‖) ^ k * |F n z.1| * ((1 + ‖z.2‖) ^ k * |F n z.2|)
      rw [mul_mul_mul_comm, ← mul_pow, abs_mul]; gcongr
      --> ⊢ 1 + ‖z‖ ≤ (1 + ‖z.1‖) * (1 + ‖z.2‖)
      have : ‖z‖ ≤ ‖z.1‖+‖z.2‖ := max_le_add_of_nonneg (norm_nonneg _) (norm_nonneg _)
      nlinarith [norm_nonneg z.1, norm_nonneg z.2]
    --> ⊢ ∀ᵐ (x : Space × Space), Tendsto (fun x_1 => F x_1 x.1 * F x_1 x.2) atTop (𝓝 (f x.1 * f x.2))
    · filter_upwards [Measure.quasiMeasurePreserving_fst.ae h.3, Measure.quasiMeasurePreserving_snd.ae h.3] with z a b using a.mul b
  have e (g) (hg : Rapid g) : CC g g = (∫ z : Space × Space, ‖z.1-z.2‖⁻¹*(g z.1*g z.2))/(4*π) := by
    rw [CC, ← integral_prod _ (cint hg hg)]; simp only [inv_mul_eq_div]; /-> ⊢ (∫ (z : Space × Space), g z.1 * g z.2 / ‖z.1 - z.2‖ ∂volume.prod volume) / (4 * π) = (∫ (z : Space × Space), g z.1 * g z.2 / ‖z.1 - z.2‖) / (4 * π) -/ rfl
  simp only [e _ hf, e _ (r _)]
  --> ⊢ Tendsto (fun n => (∫ (z : Space × Space), ‖z.1 - z.2‖⁻¹ * (F n z.1 * F n z.2)) / (4 * π)) atTop (𝓝 ((∫ (z : Space × Space), ‖z.1 - z.2‖⁻¹ * (f z.1 * f z.2)) / (4 * π)))
  have : (volume : Measure (Space × Space)).IsAddHaarMeasure := Measure.prod.instIsAddHaarMeasure _ _
  exact (c.integral_mul (Weight.inv_norm Onto.fst_sub_snd)).div_const _
open Filter Topology in
lemma EE_lt {n} {f : Fin n → Fn} (t : ∀ i, Trial (f i)) (ok : OK f) {b} (hb : EE f < b) : ∃ E ∈ ES, E < b := by
  choose F h using fun i => (t i).exists_approximates
  --> F : Fin n → ℕ → Space → ℝ;  h : ∀ (i : Fin n), Approximates (F i) (f i)
  have m (i j) := (h i).value.mul (h j).value
  --> m : ∀ (i j : Fin n), Converges (fun n x => F i n x * F j n x) fun x => f i x * f j x
  have s (i j) : Tendsto (fun k => ip (F i k) (F j k)) atTop (𝓝 (ip (f i) (f j))) := (m i j).integral
  have H (i j) : Tendsto (fun k => hh (F i k) (F j k)) atTop (𝓝 (hh (f i) (f j))) :=
    (tendsto_finsetSum _ fun k _ => (((h i).slope _).mul ((h j).slope _)).integral).sub (((m i j).integral_mul VN_w).const_mul 2)
  have K : Tendsto (fun k => nk (F · k)) atTop (𝓝 (nk f)) := tendsto_const_nhds.div (tendsto_finsetSum _ fun i _ => tendsto_finsetSum _ fun j _ => (s i j).mul (s i j)) fun h => by simpa [nk, h] using ok.1
  have T (k i) := ((h i).test k).trial
  --> T : ∀ (k : ℕ) (i : Fin n), Trial (F i k)
  have X : Tendsto (fun k => xc (Mu.ker (F · k))) atTop (𝓝 (xc (Mu.ker f))) := by
    simp only [xc_k t, xc_k (T _)]; /-> ⊢ Tendsto (fun k => ∑ i, ∑ j, CC (mu (F i k) (F j k)) (mu (F i k) (F j k))) atTop (𝓝 (∑ i, ∑ j, CC (mu (f i) (f j)) (mu (f i) (f j)))) -/ exact tendsto_finsetSum _ fun i _ => tendsto_finsetSum _ fun j _ => CC_t (m i j) (by fun_prop)
  have r {f : Fin n → Fn} (t : ∀ i, Trial (f i)) (p) : Rapid (pr f p) := by unfold pr; /-> ⊢ Rapid (mu (f p.1) (f p.2)) -/ fun_prop
  have D : Tendsto (fun k => CC (den (F · k)) (den (F · k))) atTop (𝓝 (CC (den f) (den f))) := by
    simp only [den, CCB.lr (r t) (r t), CCB.lr (r (T _)) (r (T _))]
    --> ⊢ Tendsto (fun k => ∑ i, ip (F i.1 k) (F i.2 k) * ∑ j, CC (pr (fun x => F x k) i) (pr (fun x => F x k) j) * ip (F j.1 k) (F j.2 k)) atTop (𝓝 (∑ i, ip (f i.1) (f i.2) * ∑ j, CC (pr f i) (pr f j) * ip (f j.1) (f j.2)))
    refine tendsto_finsetSum _ fun p _ => (s _ _).mul (tendsto_finsetSum _ fun q _ => .mul ?_ (s _ _))
    --> p : Fin n × Fin n;  x✝¹ : p ∈ univ;  q : Fin n × Fin n;  x✝ : q ∈ univ
    --> ⊢ Tendsto (fun k => CC (pr (fun x => F x k) p) (pr (fun x => F x k) q)) atTop (𝓝 (CC (pr f p) (pr f q)))
    have m (p) : Converges (fun k => pr (F · k) p) (pr f p) := m _ _
    have := (((CC_t ((m p).add (m q)) ((r t p).add (r t q))).sub (CC_t (m p) (r t p))).sub (CC_t (m q) (r t q))).div_const 2
    --> this : Tendsto (fun a => ((CC (fun x => pr (fun x => F x a) p x + pr (fun x => F x a) q x) fun x => pr (fun x => F x a) p x + pr (fun x => F x a) q x) - CC (pr (fun x => F x a) p) (pr (fun x => F x a) p) - CC (pr (fun x => F x a) q) (pr (fun x => F x a) q)) / 2) atTop (𝓝 (((CC (fun x => pr f p x + pr f q x) fun x => pr f p x + pr f q x) - CC (pr f p) (pr f p) - CC (pr f q) (pr f q)) / 2))
    simp only [CCB.sqa (r t _) (r t _), CCB.sqa (r (T _) _) (r (T _) _)] at this
    --> this : Tendsto (fun a => (… + 2 * CC (pr (fun x => F x a) p) (pr (fun x => F x a) q) + … - CC (pr (fun x => F x a) p) (pr (fun x => F x a) p) - CC (pr (fun x => F x a) q) (pr (fun x => F x a) q)) / 2) atTop (𝓝 ((CC (pr f p) (pr f p) + 2 * CC (pr f p) (pr f q) + CC (pr f q) (pr f q) - CC (pr f p) (pr f p) - CC (pr f q) (pr f q)) / 2))
    convert this using 2 <;> ring
  have E : Tendsto (fun k => EE (F · k)) atTop (𝓝 (EE f)) := (K.mul ((tendsto_finsetSum _ fun i _ => tendsto_finsetSum _ fun j _ => (s i j).mul (H i j)).add (((K.const_mul _).mul D).sub (X.const_mul _)))).const_add _
  have A (i) := tendsto_finsetSum univ fun j _ => (s i j).abs
  --> A : ∀ (i : Fin n), Tendsto (fun b => ∑ c, |ip (F i b) (F c b)|) atTop (𝓝 (∑ c, |ip (f i) (f c)|))
  obtain ⟨k, a, c⟩ := ((E.eventually_lt_const hb).and ((K.eventually_const_lt ok.1).and (eventually_all.2 fun i => ((A i).eventually_lt ((s i i).const_mul 2) (ok.2 i).1).and ((K.sqrt.mul (A i)).eventually_lt_const (ok.2 i).2)))).exists
  --> k : ℕ;  a : (EE fun x => F x k) < b
  --> c : (0 < nk fun x => F x k) ∧ ∀ (i : Fin n), ∑ c, |ip (F i k) (F c k)| < 2 * ip (F i k) (F i k) ∧ √(nk fun x => F x k) * ∑ c, |ip (F i k) (F c k)| < 1
  exact ⟨_, EE_mem (fun i => (h i).test k) c, a⟩
lemma eight (n) (f : ℕ → ℕ → ℕ → ℕ → ℝ) (h : ∀ a b c d, f a b c d = f c d a b) (k : ∀ a b c d, f a b c d = f a b d c) :
    ∑ a ∈ range n, ∑ c ∈ range (a+1), (if a = c then 1 else 2)*∑ b ∈ range (a+1), (if a = b then 1 else 2)*∑ d ∈ range (c+1), (if c = d then 1 else 2)*f a b c d = ∑ a ∈ range n, ∑ b ∈ range n, ∑ c ∈ range n, ∑ d ∈ range n, f a b c d := by
  rw [tri, ← tri n (fun a b => ∑ c ∈ range n, ∑ d ∈ range n, f a b c d)]
  --> ⊢ ∑ i ∈ range n, ∑ j ∈ range n, ∑ b ∈ range (i + 1), (if i = b then 1 else 2) * ∑ d ∈ range (j + 1), (if j = d then 1 else 2) * f i b j d = ∑ i ∈ range n, ∑ j ∈ range (i + 1), (if i = j then 1 else 2) * ∑ c ∈ range n, ∑ d ∈ range n, f i j c d
  · congr! 1 with a; rw [sum_comm]; /-> a : ℕ;  a✝ : a ∈ range n  ⊢ ∑ y ∈ range (a + 1), ∑ x ∈ range n, (if a = y then 1 else 2) * ∑ d ∈ range (x + 1), (if x = d then 1 else 2) * f a y x d = ∑ j ∈ range (a + 1), (if a = j then 1 else 2) * ∑ c ∈ range n, ∑ d ∈ range n, f a j c d -/ simp only [← mul_sum, tri n _ (k a _)]
  --> ⊢ ∀ (i j : ℕ), ∑ c ∈ range n, ∑ d ∈ range n, f i j c d = ∑ c ∈ range n, ∑ d ∈ range n, f j i c d
  · intro a b; congr! 2; /-> a b : ℕ;  a✝¹ : x✝¹ ∈ range n;  a✝ : x✝ ∈ range n  ⊢ f a b x✝¹ x✝ = f b a x✝¹ x✝ -/ rw [h, k, h]
  --> ⊢ ∀ (i j : ℕ), ∑ b ∈ range (i + 1), (if i = b then 1 else 2) * ∑ d ∈ range (j + 1), (if j = d then 1 else 2) * f i b j d = ∑ b ∈ range (j + 1), (if j = b then 1 else 2) * ∑ d ∈ range (i + 1), (if i = d then 1 else 2) * f j b i d
  · intro a c; simp only [mul_sum]; rw [sum_comm]; congr! 2; rw [h]; /-> a c : ℕ;  a✝¹ : x✝¹ ∈ range (c + 1);  a✝ : x✝ ∈ range (a + 1)  ⊢ (if a = x✝ then 1 else 2) * ((if c = x✝¹ then 1 else 2) * f c x✝¹ a x✝) = (if c = x✝¹ then 1 else 2) * ((if a = x✝ then 1 else 2) * f c x✝¹ a x✝) -/ ring
lemma upper_lt (H : Up.Facts) {b} (hb : upper < b) : ∃ E ∈ ES, E < b := by
  let g (a) := ga (UO+a+1)
  have t (a) : Trial (g a) := ga_t _
  have r (a) := (t a).rapid
  --> r : ∀ (a : ℕ), Rapid (g a)
  have rp (p) : Rapid (pr g p) := mu_r (r _) (t _).slow
  let f (i : Fin UN) := lc (range UN) (uc i) g
  have s (i j) : ip (f i) (f j) = us 0 i j := by simp only [f, ipB.lr r r]; /-> ⊢ ∑ i_1 ∈ range UN, uc (↑i) i_1 * ∑ j_1 ∈ range UN, ip (g i_1) (g j_1) * uc (↑j) j_1 = us 0 ↑i ↑j -/ simp [us, u1, um, ov_eq, g]
  have h (i j) : hh (f i) (f j) = us 1 i j := by
    simp only [f, hh_lr t fun _ => ga_d _, us, u1]; congr! 4
    --> x✝¹ : ℕ;  a✝¹ : x✝¹ ∈ range UN;  x✝ : ℕ;  a✝ : x✝ ∈ range UN  ⊢ hh (g x✝¹) (g x✝) = um 1 x✝¹ x✝
    rw [hh, VN, wp_lc (by intro; fun_prop) (r _) (r _)]; /-> ⊢ TT (g x✝¹) (g x✝) - 2 * ∑ i ∈ range 6, nz i * wp (fun x => 1 / ‖x - RN i‖) (g x✝¹) (g x✝) = um 1 x✝¹ x✝ -/ simp [um, ki_eq, nu_eq, g, RN]
  have k : nk f = uk := by simp only [nk, s, uk, sum_range]
  refine EE_lt (f := f) (fun _ => lc_t t) ⟨k ▸ H.1, fun i => by simpa only [s, k, sum_range] using H.2.1 i i.2⟩ (lt_of_eq_of_lt ?_ hb)
  --> ⊢ EE f = upper
  rw [EE, upper, k]; congr 3; /-> ⊢ ∑ i, ∑ j, ip (f i) (f j) * hh (f i) (f j) = ∑ i ∈ range UN, ∑ j ∈ range UN, us 0 i j * us 1 i j -/ simp only [s, h, sum_range]
  --> ⊢ 8 * π * uk * CC (den f) (den f) - 4 * π * xc (ker f) = 2 * π * ∑ a ∈ range UN, ∑ c ∈ range (a + 1), ↑(if a = c then 1 else 2) * uR a c
  have d : den f = lc (range UN ×ˢ range UN) (fun p => uQ p.1 p.2/2) (pr g) := by
    ext x
    --> x : Space  ⊢ den f x = lc (range UN ×ˢ range UN) (fun p => uQ p.1 p.2 / 2) (pr g) x
    have : den f x = ∑ a ∈ range UN, ∑ b ∈ range UN, uP a b*(g a x*g b x) := by
      simp only [den, s, lc, Fintype.sum_prod_type, pr, mu]; simp only [f, lc, sum_mul_sum, uP, u2]
      --> ⊢ ∑ x_1, ∑ x_2, us 0 ↑x_1 ↑x_2 * ∑ i ∈ range UN, ∑ j ∈ range UN, uc (↑x_1) i * g i x * (uc (↑x_2) j * g j x) = ∑ a ∈ range UN, ∑ b ∈ range UN, (∑ i ∈ range UN, uc i a * ∑ j ∈ range UN, us 0 i j * uc j b) * (g a x * g b x)
      simp only [mul_sum, sum_mul, sum_comm (s := (univ : Finset (Fin UN))) (t := range UN)]; simp only [sum_range]; congr! 4; /-> x✝³ : Fin UN;  a✝³ : x✝³ ∈ univ;  x✝² : Fin UN;  a✝² : x✝² ∈ univ;  x✝¹ : Fin UN;  a✝¹ : x✝¹ ∈ univ;  x✝ : Fin UN;  a✝ : x✝ ∈ univ  ⊢ us 0 ↑x✝¹ ↑x✝ * (uc ↑x✝¹ ↑x✝³ * g (↑x✝³) x * (uc ↑x✝ ↑x✝² * g (↑x✝²) x)) = uc ↑x✝¹ ↑x✝³ * (us 0 ↑x✝¹ ↑x✝ * uc ↑x✝ ↑x✝²) * (g (↑x✝³) x * g (↑x✝²) x) -/ ring
    have t2 := this.trans sum_comm
    --> t2 : den f x = ∑ y ∈ range UN, ∑ x_1 ∈ range UN, uP x_1 y * (g x_1 x * g y x)
    simp only [lc, sum_product, pr, mu, uQ, div_mul_eq_mul_div, ← sum_div, add_mul, sum_add_distrib, ← this]
    --> ⊢ den f x = (den f x + ∑ x_1 ∈ range UN, ∑ x_2 ∈ range UN, uP x_2 x_1 * (g x_1 x * g x_2 x)) / 2
    rw [eq_div_iff two_ne_zero, mul_two, add_right_inj, t2]; congr! 2; /-> x✝¹ : ℕ;  a✝¹ : x✝¹ ∈ range UN;  x✝ : ℕ;  a✝ : x✝ ∈ range UN  ⊢ uP x✝ x✝¹ * (g x✝ x * g x✝¹ x) = uP x✝ x✝¹ * (g x✝¹ x * g x✝ x) -/ ring
  have X := xc_sum ((range UN ×ˢ range UN) ×ˢ (range UN ×ˢ range UN)) (fun p => uG p.1.1 p.2.1*uG p.1.2 p.2.2) (fun p => pr g p.1) (fun p => pr g p.2) (fun _ => rp _) (fun _ => rp _) (G := ker f) (by
    --> ⊢ ∀ (x y : Space), ker f x y ^ 2 = ∑ i ∈ (range UN ×ˢ range UN) ×ˢ range UN ×ˢ range UN, uG i.1.1 i.2.1 * uG i.1.2 i.2.2 * (pr g i.1 x * pr g i.2 y)
    intro x y
    --> x y : Space
    have : ker f x y = ∑ a ∈ range UN, ∑ b ∈ range UN, uG a b*(g a x*g b y) := by
      simp only [ker, f, lc, sum_mul_sum, uG]
      --> ⊢ ∑ x_1, ∑ i ∈ range UN, ∑ j ∈ range UN, uc (↑x_1) i * g i x * (uc (↑x_1) j * g j y) = ∑ a ∈ range UN, ∑ b ∈ range UN, (∑ i ∈ range UN, uc i a * uc i b) * (g a x * g b y)
      simp only [sum_mul, sum_comm (s := (univ : Finset (Fin UN))) (t := range UN)]; simp only [sum_range]; congr! 3; /-> x✝² : Fin UN;  a✝² : x✝² ∈ univ;  x✝¹ : Fin UN;  a✝¹ : x✝¹ ∈ univ;  x✝ : Fin UN;  a✝ : x✝ ∈ univ  ⊢ uc ↑x✝ ↑x✝² * g (↑x✝²) x * (uc ↑x✝ ↑x✝¹ * g (↑x✝¹) y) = uc ↑x✝ ↑x✝² * uc ↑x✝ ↑x✝¹ * (g (↑x✝²) x * g (↑x✝¹) y) -/ ring
    simp only [this, sq, sum_mul_sum, sum_product, pr, mu]; congr! 4; /-> x✝³ : ℕ;  a✝³ : x✝³ ∈ range UN;  x✝² : ℕ;  a✝² : x✝² ∈ range UN;  x✝¹ : ℕ;  a✝¹ : x✝¹ ∈ range UN;  x✝ : ℕ;  a✝ : x✝ ∈ range UN  ⊢ uG x✝³ x✝¹ * (g x✝³ x * g x✝¹ y) * (uG x✝² x✝ * (g x✝² x * g x✝ y)) = uG x✝³ x✝¹ * uG x✝² x✝ * (g x✝³ x * g x✝² x * (g x✝¹ y * g x✝ y)) -/ ring)
  --> X : xc (ker f) = ∑ i ∈ (range UN ×ˢ range UN) ×ˢ range UN ×ˢ range UN, uG i.1.1 i.2.1 * uG i.1.2 i.2.2 * CC (pr g i.1) (pr g i.2)
  have e (a b c d) : er (UO+a+1) (UO+b+1) (UO+c+1) (UO+d+1) = CC (pr g (a,b)) (pr g (c,d)) := er_eq ..
  have w (c d) : pr g (c,d) = pr g (d,c) := mu_c _ _
  have us (a b) : uG a b = uG b a := by simp only [uG, mul_comm]
  have E := eight UN ut (fun a b c d => by simp only [ut, e]; rw [CCB.comm (rp _) (rp _), us c a, us d b, us c b, us d a]; ring) (fun a b c d => by simp only [ut, e, uQ]; rw [w c d]; /-> hb : upper < b✝;  a b c d : ℕ  ⊢ (uk * (uP a b + uP b a) * (uP c d + uP d c) - uG a c * uG b d - uG a d * uG b c) * CC (pr g (a, b)) (pr g (d, c)) = (uk * (uP a b + uP b a) * (uP d c + uP c d) - uG a d * uG b c - uG a c * uG b d) * CC (pr g (a, b)) (pr g (d, c)) -/ ring)
  --> E : ∑ a ∈ range UN, ∑ c ∈ range (a + 1), (if a = c then 1 else 2) * ∑ b ∈ range (a + 1), (if a = b then 1 else 2) * ∑ d ∈ range (c + 1), (if c = d then 1 else 2) * ut a b c d = ∑ a ∈ range UN, ∑ b ∈ range UN, ∑ c ∈ range UN, ∑ d ∈ range UN, ut a b c d
  trans 2*π*∑ a ∈ range UN, ∑ b ∈ range UN, ∑ c ∈ range UN, ∑ d ∈ range UN, ut a b c d
  --> ⊢ … = 2 * π * ∑ a ∈ range UN, ∑ b ∈ range UN, ∑ c ∈ range UN, ∑ d ∈ range UN, ut a b c d
  · rw [X, d, CCB.lr rp rp]; simp only [sum_product, mul_sum, ← sum_sub_distrib]; congr! 2 with a _ b
    --> hb : upper < b✝;  a : ℕ;  a✝¹ : a ∈ range UN;  b : ℕ;  a✝ : b ∈ range UN
    --> ⊢ ∑ x ∈ range UN, ∑ x_1 ∈ range UN, (8 * π * uk * (uQ a b / 2 * (CC (pr g (a, b)) (pr g (x, x_1)) * (uQ x x_1 / 2))) - 4 * π * (uG a x * uG b x_1 * CC (pr g (a, b)) (pr g (x, x_1)))) = ∑ x ∈ range UN, ∑ i ∈ range UN, 2 * π * ut a b x i
    have sy (u v : ℕ → ℕ → ℝ) (h : ∀ c d, u c d+u d c = v c d+v d c) : ∑ c ∈ range UN, ∑ d ∈ range UN, u c d = ∑ c ∈ range UN, ∑ d ∈ range UN, v c d := by
      have := sum_congr (rfl : range UN = _) fun c _ => sum_congr (rfl : range UN = _) fun d _ => h c d
      --> this : ∑ c ∈ range UN, ∑ d ∈ range UN, (u c d + u d c) = ∑ c ∈ range UN, ∑ d ∈ range UN, (v c d + v d c)
      simp only [sum_add_distrib] at this
      --> this : ∑ x ∈ range UN, ∑ x_1 ∈ range UN, u x x_1 + ∑ x ∈ range UN, ∑ x_1 ∈ range UN, u x_1 x = ∑ x ∈ range UN, ∑ x_1 ∈ range UN, v x x_1 + ∑ x ∈ range UN, ∑ x_1 ∈ range UN, v x_1 x
      linarith [sum_comm (s := range UN) (t := range UN) (f := u), sum_comm (s := range UN) (t := range UN) (f := v)]
    apply sy; intro c d; simp only [ut, e]; rw [w c d]; /-> c d : ℕ  ⊢ (long) -/ ring
  --> ⊢ 2 * π * ∑ a ∈ range UN, ∑ b ∈ range UN, ∑ c ∈ range UN, ∑ d ∈ range UN, ut a b c d = …
  · rw [← E]; congr 1; refine sum_congr rfl fun a _ => sum_congr rfl fun c hc => ?_
    --> a : ℕ;  x✝ : a ∈ range UN;  c : ℕ;  hc : c ∈ range (a + 1)
    --> ⊢ (if a = c then 1 else 2) * ∑ b ∈ range (a + 1), (if a = b then 1 else 2) * ∑ d ∈ range (c + 1), (if c = d then 1 else 2) * ut a b c d = ↑(if a = c then 1 else 2) * uR a c
    rw [uR, if_pos (mem_range.1 hc)]; push_cast; /-> ⊢ … = (if a = c then 1 else 2) * ∑ x ∈ range (a + 1), (if a = x then 1 else 2) * ∑ x_1 ∈ range (c + 1), (if c = x_1 then 1 else 2) * ut a x c x_1 -/ rfl
end Mu
end
end

-- Module Grid
def Grid.Facts : Prop :=
  (∀ «c» : ℕ, «c» < (3 : ℕ) → (((0 : ℕ) < (Numerics.«tn» «c»)) ∧ (∀ «k» : ℕ, «k» < (3 : ℕ) → (((Numerics.«blo» «c» (0 : ℕ) «k») ≤ (-(200 : ℝ))) ∧ ((200 : ℝ) ≤ (Numerics.«bhi» «c» (0 : ℕ) «k»)))))) ∧
  (∀ «c» : ℕ, «c» < (3 : ℕ) → (∀ «b» : ℕ, «b» < (Numerics.«tn» «c») → (∀ … (the rest restates the numerics in Lean)
section
noncomputable section
namespace Mu
open QM Real Finset Numerics
variable {a p q w : ℝ}
lemma clo0 (a p q) : 0 ≤ clo a p q := by
  unfold clo; split_ifs with h; exact mul_nonneg (exp_pos _).le (by linarith [(abs_lt.1 h).1]); /-> h : ¬|a * (q ^ 2 - p ^ 2)| < 2  ⊢ 0 ≤ 0 -/ simp
lemma clo_le (ha : 0 ≤ a) (h0 : 0 ≤ w) (h1 : 0 ≤ 1-w) : (1-w)*clo a p q+w*clo a q p ≤ exp (-a*((1-w)*p+w*q)^2) := by
  simp only [clo, abs_mul, abs_sub_comm (p^2)]; split_ifs; swap; /-> h✝ : ¬|a| * |q ^ 2 - p ^ 2| < 2  ⊢ (1 - w) * 0 + w * 0 ≤ rexp (-a * ((1 - w) * p + w * q) ^ 2) -/ simp [(exp_pos _).le]
  --> h✝ : |a| * |q ^ 2 - p ^ 2| < 2
  --> ⊢ (1 - w) * (rexp (-a * (p ^ 2 + q ^ 2) / 2) * (1 + a * (q ^ 2 - p ^ 2) / 2)) + w * (rexp (-a * (q ^ 2 + p ^ 2) / 2) * (1 + a * (p ^ 2 - q ^ 2) / 2)) ≤ …
  have := mul_le_mul_of_nonneg_left (add_one_le_exp ((1-2*w)*a*(q^2-p^2)/2)) (exp_pos (-a*(p^2+q^2)/2)).le
  --> this : rexp (-a * (p ^ 2 + q ^ 2) / 2) * ((1 - 2 * w) * a * (q ^ 2 - p ^ 2) / 2 + 1) ≤ rexp (-a * (p ^ 2 + q ^ 2) / 2) * rexp ((1 - 2 * w) * a * (q ^ 2 - p ^ 2) / 2)
  rw [← exp_add] at this; rw [add_comm (q^2)]
  --> this : … ≤ rexp (-a * (p ^ 2 + q ^ 2) / 2 + (1 - 2 * w) * a * (q ^ 2 - p ^ 2) / 2)
  --> ⊢ … + w * (rexp (-a * (p ^ 2 + q ^ 2) / 2) * (1 + a * (p ^ 2 - q ^ 2) / 2)) ≤ …
  refine le_trans (le_of_eq (by ring)) (this.trans (exp_le_exp.2 ?_))
  --> ⊢ -a * (p ^ 2 + q ^ 2) / 2 + (1 - 2 * w) * a * (q ^ 2 - p ^ 2) / 2 ≤ -a * ((1 - w) * p + w * q) ^ 2
  have : 0 ≤ a*w*(1-w)*(p-q)^2 := by positivity
  linarith
lemma emono (ha : 0 ≤ a) (h : p^2 ≤ q^2) : exp (-a*q^2) ≤ exp (-a*p^2) := exp_le_exp.2 (by nlinarith)
lemma le_chi (ha : 0 ≤ a) (h0 : 0 ≤ w) (h1 : 0 ≤ 1-w) : exp (-a*((1-w)*p+w*q)^2) ≤ (1-w)*chi a p q+w*chi a q p := by
  simp only [chi, show (q-p)^2 = (p-q)^2 by ring, min_comm q p, max_comm q p]; split_ifs
  --> h✝ : a * (p - q) ^ 2 < 2
  --> ⊢ … ≤ (1 - w) * rexp (a * ((p - q) ^ 2 / 4 - p ^ 2)) + w * rexp (a * ((p - q) ^ 2 / 4 - q ^ 2))
  · refine le_trans (exp_le_exp.2 ?_) (convexOn_exp.2 trivial trivial h1 h0 (by ring))
    --> ⊢ -a * ((1 - w) * p + w * q) ^ 2 ≤ (1 - w) • (a * ((p - q) ^ 2 / 4 - p ^ 2)) + w • (a * ((p - q) ^ 2 / 4 - q ^ 2))
    have : 0 ≤ a*(w-1/2)^2*(p-q)^2 := by positivity
    simp only [smul_eq_mul]; /-> ⊢ -a * ((1 - w) * p + w * q) ^ 2 ≤ (1 - w) * (a * ((p - q) ^ 2 / 4 - p ^ 2)) + w * (a * ((p - q) ^ 2 / 4 - q ^ 2)) -/ linarith
  --> h✝ : ¬a * (p - q) ^ 2 < 2
  --> ⊢ … ≤ (1 - w) * rexp (-a * max 0 (max (min p q) (-max p q)) ^ 2) + w * rexp (-a * max 0 (max (min p q) (-max p q)) ^ 2)
  rw [← add_mul, sub_add_cancel, one_mul]; apply emono ha
  --> ⊢ max 0 (max (min p q) (-max p q)) ^ 2 ≤ ((1 - w) * p + w * q) ^ 2
  rw [← sq_abs (_+_)]; apply pow_le_pow_left₀ (le_max_left _ _)
  --> ⊢ max 0 (max (min p q) (-max p q)) ≤ |(1 - w) * p + w * q|
  refine max_le (abs_nonneg _) (max_le (le_trans ?_ (le_abs_self _)) (le_trans ?_ (neg_le_abs _)))
  --> ⊢ min p q ≤ (1 - w) * p + w * q
  nlinarith [min_le_left p q, min_le_right p q]; /-> ⊢ -max p q ≤ -((1 - w) * p + w * q) -/ nlinarith [le_max_left p q, le_max_right p q]
lemma node0 (s c b k i j) : 0 ≤ node s c b k i j := by
  simp only [node]; split_ifs <;> simp [clo0, (exp_pos _).le]
def av (i : ℕ) (w : ℝ) (f : ℕ → ℝ) := (1-w)*f i+w*f (i+1)
lemma av_le {i f g} (h : 0 ≤ w ∧ 0 ≤ 1-w) (k : ∀ j, i ≤ j → j ≤ i+1 → f j ≤ g j) : av i w f ≤ av i w g :=
  add_le_add (mul_le_mul_of_nonneg_left (k _ le_rfl (by simp)) h.2) (mul_le_mul_of_nonneg_left (k _ (by simp) le_rfl) h.1)
lemma le_av {i g} (h : 0 ≤ w ∧ 0 ≤ 1-w) (k : ∀ j, i ≤ j → j ≤ i+1 → a ≤ g j) : a ≤ av i w g :=
  le_trans (le_of_eq (by unfold av; ring)) (av_le h k)
def In (c b k : ℕ) (x : ℝ) := (blo c b k ≤ x ∨ blo c b k ≤ -200) ∧ (x ≤ bhi c b k ∨ 200 ≤ bhi c b k)
lemma line (c b k) (x : ℝ) (I : In c b k x) : ∃ i w, i ≤ 7 ∧ (0 ≤ w ∧ 0 ≤ 1-w) ∧ ∀ s j,
    (s < 0 → exp (-ex j*(x-ce j k)^2) ≤ av i w (node s c b k · j)) ∧ (¬s < 0 → av i w (node s c b k · j) ≤ exp (-ex j*(x-ce j k)^2)) := by
  have z : ex 0 = 0 := by simp [ex]
  rcases lt_or_ge x (gx c b k 0) with h | h
  --> h : x < gx c b k 0
  · have e := I.1.resolve_left (by simpa [gx] using h)
    --> e : blo c b k ≤ -200
    refine ⟨0, 0, by simp, by simp, fun s j => ?_⟩
    --> s : ℝ;  j : ℕ
    --> ⊢ (s < 0 → rexp (-ex j * (x - ce j k) ^ 2) ≤ av 0 0 fun x => node s c b k x j) ∧ (¬s < 0 → (av 0 0 fun x => node s c b k x j) ≤ rexp (-ex j * (x - ce j k) ^ 2))
    by_cases hj : j = 0; /-> hj : j = 0 -/ simp [av, node, hj, z]
    --> hj : ¬j = 0
    refine ⟨fun hs => (emono (ex_n j) (p := min (gx c b k 0-ce j k) 0) ?_).trans (by simp [av, node, hj, hs, e]), fun hs => by simp [av, node, hj, hs, e, (exp_pos _).le]⟩
    --> hs : s < 0  ⊢ min (gx c b k 0 - ce j k) 0 ^ 2 ≤ (x - ce j k) ^ 2
    rw [min_def]; /-> ⊢ (if gx c b k 0 - ce j k ≤ 0 then gx c b k 0 - ce j k else 0) ^ 2 ≤ (x - ce j k) ^ 2 -/ split_ifs <;> nlinarith [sq_nonneg (x-ce j k)]
  --> h : gx c b k 0 ≤ x
  rcases lt_or_ge (gx c b k 8) x with g | g
  --> g : gx c b k 8 < x
  · have e := I.2.resolve_left (by simpa [gx] using g)
    --> e : 200 ≤ bhi c b k
    refine ⟨7, 1, by simp, by simp, fun s j => ?_⟩
    --> s : ℝ;  j : ℕ
    --> ⊢ (s < 0 → rexp (-ex j * (x - ce j k) ^ 2) ≤ av 7 1 fun x => node s c b k x j) ∧ (¬s < 0 → (av 7 1 fun x => node s c b k x j) ≤ rexp (-ex j * (x - ce j k) ^ 2))
    by_cases hj : j = 0; simp [av, node, hj, z]
    --> hj : ¬j = 0
    refine ⟨fun hs => (emono (ex_n j) (p := max (gx c b k 8-ce j k) 0) ?_).trans (by simp [av, node, hj, hs, e]), fun hs => by simp [av, node, hj, hs, e, (exp_pos _).le]⟩
    --> hs : s < 0  ⊢ max (gx c b k 8 - ce j k) 0 ^ 2 ≤ (x - ce j k) ^ 2
    rw [max_def]; /-> ⊢ (if gx c b k 8 - ce j k ≤ 0 then 0 else gx c b k 8 - ce j k) ^ 2 ≤ (x - ce j k) ^ 2 -/ split_ifs <;> nlinarith [sq_nonneg (x-ce j k)]
  --> g : x ≤ gx c b k 8
  obtain ⟨i, hi, m⟩ := exists_mesh_cell (gx c b k) (Nat.succ_pos _) ⟨h, g⟩
  --> i : ℕ;  hi : i < Nat.succ 7;  m : x ∈ Set.Icc (gx c b k i) (gx c b k (i + 1))
  obtain ⟨v, w, h1, h0, e, rfl⟩ := Icc_subset_segment m
  --> v w : ℝ;  h1 : 0 ≤ v;  h0 : 0 ≤ w;  e : v + w = 1
  --> I : In c b k (v • gx c b k i + w • gx c b k (i + 1))
  --> h : gx c b k 0 ≤ v • gx c b k i + w • gx c b k (i + 1)
  --> g : v • gx c b k i + w • gx c b k (i + 1) ≤ gx c b k 8
  --> m : v • gx c b k i + w • gx c b k (i + 1) ∈ Set.Icc (gx c b k i) (gx c b k (i + 1))
  --> ⊢ ∃ i_1 w_1, i_1 ≤ 7 ∧ (0 ≤ w_1 ∧ 0 ≤ 1 - w_1) ∧ ∀ (s : ℝ) (j : ℕ), (s < 0 → rexp (-ex j * (v • gx c b k i + w • gx c b k (i + 1) - ce j k) ^ 2) ≤ av i_1 w_1 fun x => node s c b k x j) ∧ (¬s < 0 → (av i_1 w_1 fun x => node s c b k x j) ≤ rexp (-ex j * (v • gx c b k i + w • gx c b k (i + 1) - ce j k) ^ 2))
  obtain rfl : v = 1-w := by linarith
  --> ⊢ ∃ i_1 w_1, i_1 ≤ 7 ∧ (0 ≤ w_1 ∧ 0 ≤ 1 - w_1) ∧ ∀ (s : ℝ) (j : ℕ), (s < 0 → rexp (-ex j * ((1 - w) • gx c b k i + w • gx c b k (i + 1) - ce j k) ^ 2) ≤ …) ∧ (¬s < 0 → … ≤ rexp (-ex j * ((1 - w) • gx c b k i + w • gx c b k (i + 1) - ce j k) ^ 2))
  refine ⟨i, w, by omega, ⟨h0, h1⟩, fun s j => ?_⟩
  --> s : ℝ;  j : ℕ
  --> ⊢ (s < 0 → … ≤ av i w fun x => node s c b k x j) ∧ (¬s < 0 → (av i w fun x => node s c b k x j) ≤ …)
  by_cases hj : j = 0; simp [av, node, hj, z]
  --> hj : ¬j = 0
  rw [show (1-w)•gx c b k i+w•gx c b k (i+1)-ce j k = (1-w)*(gx c b k i-ce j k)+w*(gx c b k (i+1)-ce j k) by simp only [smul_eq_mul]; /-> ⊢ (1 - w) * gx c b k i + w * gx c b k (i + 1) - ce j k = … -/ ring]
  --> ⊢ (s < 0 → rexp (-ex j * ((1 - w) * (gx c b k i - ce j k) + w * (gx c b k (i + 1) - ce j k)) ^ 2) ≤ av i w fun x => node s c b k x j) ∧ (¬s < 0 → (av i w fun x => node s c b k x j) ≤ rexp (-ex j * ((1 - w) * (gx c b k i - ce j k) + w * (gx c b k (i + 1) - ce j k)) ^ 2))
  refine ⟨fun hs => (le_chi (ex_n j) h0 h1).trans ?_, fun hs => le_trans ?_ (clo_le (ex_n j) h0 h1)⟩ <;> unfold av <;> gcongr <;> simp only [node, hj, hs, if_true, if_false] <;> split_ifs <;> simp [clo0]
def cut (C : ℕ → ℝ) (c b j : ℕ) : ℕ := if |C j| *top c b j < 1/5001 then 0 else 1
def nodes (C : ℕ → ℝ) (n c b i l m : ℕ) := ∑ j ∈ range n, (if cut C c b j = 0 then min (C j) 0*top c b j else 0)+∑ j ∈ range n, if cut C c b j = 0 then 0 else C j*node (C j) c b 0 i j*node (C j) c b 1 l j*node (C j) c b 2 m j
def OnGrid (c : ℕ) (P : ℕ → ℕ → ℕ → ℕ → Prop) := ∀ b, b < tn c ∧ kid c b = 0 → ∀ i < 9, ∀ l < 9, ∀ m < 9, P b i l m
lemma leaf (G : Grid.Facts) {c} (hc : c < 3) (X : ℕ → ℝ) : ∃ b, (b < tn c ∧ kid c b = 0) ∧ ∀ k < 3, In c b k (X k) := by
  suffices ∀ n b, tn c ≤ b+n → b < tn c → (∀ k < 3, In c b k (X k)) → ∃ b, (b < tn c ∧ kid c b = 0) ∧ ∀ k < 3, In c b k (X k) from
    this (tn c) 0 (by simp) (G.1 c hc).1 fun k h => ⟨.inr ((G.1 c hc).2 k h).1, .inr ((G.1 c hc).2 k h).2⟩
  intro n; induction n with
  --> ⊢ ∀ (b : ℕ), tn c ≤ b + 0 → …
  | zero => intros; /-> a✝² : tn c ≤ b✝ + 0;  a✝¹ : b✝ < tn c;  a✝ : ∀ k < 3, In c b✝ k (X k) -/ omega
  | succ n ih =>
    --> n : ℕ
    --> ih : ∀ (b : ℕ), tn c ≤ b + n → b < tn c → (∀ k < 3, In c b k (X k)) → ∃ b, (b < tn c ∧ kid c b = 0) ∧ ∀ k < 3, In c b k (X k)
    --> ⊢ ∀ (b : ℕ), tn c ≤ b + (n + 1) → …
    intro b h hb I
    --> b : ℕ;  h : tn c ≤ b + (n + 1);  hb : b < tn c;  I : ∀ k < 3, In c b k (X k)
    by_cases z : kid c b = 0; /-> z : kid c b = 0 -/ exact ⟨b, ⟨hb,z⟩, I⟩
    --> z : ¬kid c b = 0
    have g (k hk) := (G.2.1 c hc b hb k hk).resolve_left z
    --> g : ∀ k < 3, b < kid c b ∧ kid c b + 1 < tn c ∧ blo c (kid c b) k = blo c b k ∧ bhi c (kid c b + 1) k = bhi c b k ∧ blo c (kid c b + 1) (tax c b) = bhi c (kid c b) (tax c b) ∧ (k = tax c b ∨ bhi c (kid c b) k = bhi c b k ∧ blo c (kid c b + 1) k = blo c b k)
    obtain ⟨_, _, -⟩ := g 0 (by simp)
    --> left✝¹ : b < kid c b;  left✝ : kid c b + 1 < tn c
    rcases le_total (X (tax c b)) (bhi c (kid c b) (tax c b)) with t | t
    --> t : X (tax c b) ≤ bhi c (kid c b) (tax c b)
    · refine ih (kid c b) (by omega) (by omega) fun k hk => ?_
      --> k : ℕ;  hk : k < 3  ⊢ In c (kid c b) k (X k)
      have := g k hk; have := I k hk; unfold In at *; grind
    --> t : bhi c (kid c b) (tax c b) ≤ X (tax c b)
    · refine ih (kid c b+1) (by omega) (by omega) fun k hk => ?_
      --> k : ℕ;  hk : k < 3  ⊢ In c (kid c b + 1) k (X k)
      have := g k hk; have := I k hk; unfold In at *; grind
lemma le_tp {c b X} (I : ∀ k < 3, In c b k (X k)) (j) : ga j (vec X) ≤ top c b j := by
  simp only [ga, gs, vec_d, Numerics.top, exp_le_exp]
  --> ⊢ -ex j * ∑ k ∈ range 3, (X k - ce j k) ^ 2 ≤ -ex j * ∑ k ∈ range 3, gap c b k j ^ 2
  refine mul_le_mul_of_nonpos_left (sum_le_sum fun k hk => ?_) (neg_nonpos.2 (ex_n j))
  --> k : ℕ;  hk : k ∈ range 3  ⊢ gap c b k j ^ 2 ≤ (X k - ce j k) ^ 2
  have := I k (mem_range.1 hk); unfold In at this
  --> this : (blo c b k ≤ X k ∨ blo c b k ≤ -200) ∧ (X k ≤ bhi c b k ∨ 200 ≤ bhi c b k)
  rw [← sq_abs (_-_)]; apply pow_le_pow_left₀ (le_max_left _ _); clear I
  --> ⊢ max 0 (max (if blo c b k ≤ -200 then 0 else blo c b k - ce j k) (if 200 ≤ bhi c b k then 0 else ce j k - bhi c b k)) ≤ |X k - ce j k|
  refine max_le (abs_nonneg _) (max_le ?_ ?_) <;> grind
lemma grid2 (G : Grid.Facts) {C D n c} (hc : c < 3) {t : ℝ} (ht : 0 ≤ t) (H : OnGrid c fun b i l m => a ≤ t*nodes C n c b i l m+nodes D n c b i l m) (x) : a ≤ t*lc (range n) C ga x+lc (range n) D ga x := by
  obtain ⟨X, hX⟩ := vec_s x
  --> X : ℕ → ℝ;  hX : vec X = x
  obtain ⟨b, hb, I⟩ := leaf G hc X
  --> b : ℕ;  hb : b < tn c ∧ kid c b = 0;  I : ∀ k < 3, In c b k (X k)
  obtain ⟨i, u, hi, hu, U⟩ := line c b 0 (x 0) (by subst hX; /-> ⊢ In c b 0 ((vec X).ofLp 0) -/ exact I 0 (by simp))
  --> i : ℕ;  u : ℝ;  hi : i ≤ 7;  hu : 0 ≤ u ∧ 0 ≤ 1 - u
  --> U : ∀ (s : ℝ) (j : ℕ), (s < 0 → rexp (-ex j * (x.ofLp 0 - ce j 0) ^ 2) ≤ av i u fun x => node s c b 0 x j) ∧ (¬s < 0 → (av i u fun x => node s c b 0 x j) ≤ rexp (-ex j * (x.ofLp 0 - ce j 0) ^ 2))
  obtain ⟨l, v, hl, hv, V⟩ := line c b 1 (x 1) (by subst hX; /-> U : ∀ (s : ℝ) (j : ℕ), (s < 0 → rexp (-ex j * ((vec X).ofLp 0 - ce j 0) ^ 2) ≤ av i u fun x => node s c b 0 x j) ∧ (¬s < 0 → (av i u fun x => node s c b 0 x j) ≤ rexp (-ex j * ((vec X).ofLp 0 - ce j 0) ^ 2))  ⊢ In c b 1 ((vec X).ofLp 1) -/ exact I 1 (by simp))
  --> l : ℕ;  v : ℝ;  hl : l ≤ 7;  hv : 0 ≤ v ∧ 0 ≤ 1 - v
  --> V : ∀ (s : ℝ) (j : ℕ), (s < 0 → rexp (-ex j * (x.ofLp 1 - ce j 1) ^ 2) ≤ av l v fun x => node s c b 1 x j) ∧ (¬s < 0 → (av l v fun x => node s c b 1 x j) ≤ rexp (-ex j * (x.ofLp 1 - ce j 1) ^ 2))
  obtain ⟨m, w, hm, hw, W⟩ := line c b 2 (x 2) (by subst hX; exact I 2 (by simp))
  --> m : ℕ;  w : ℝ;  hm : m ≤ 7;  hw : 0 ≤ w ∧ 0 ≤ 1 - w
  --> W : ∀ (s : ℝ) (j : ℕ), (s < 0 → rexp (-ex j * (x.ofLp 2 - ce j 2) ^ 2) ≤ av m w fun x => node s c b 2 x j) ∧ (¬s < 0 → (av m w fun x => node s c b 2 x j) ≤ rexp (-ex j * (x.ofLp 2 - ce j 2) ^ 2))
  have K (C) : av i u (fun I => av l v fun L => av m w fun M => nodes C n c b I L M) ≤ lc (range n) C ga x := by
    simp only [av, nodes, mul_sum, ← sum_add_distrib]; refine sum_le_sum fun j _ => ?_
    --> j : ℕ;  x✝ : j ∈ range n  ⊢ (long)
    split_ifs
    --> h✝ : cut C c b j = 0
    --> ⊢ (1 - u) * ((1 - v) * ((1 - w) * (min (C j) 0 * top c b j + 0) + w * (min (C j) 0 * top c b j + 0)) + v * ((1 - w) * (min (C j) 0 * top c b j + 0) + w * (min (C j) 0 * top c b j + 0))) + u * ((1 - v) * ((1 - w) * (min (C j) 0 * top c b j + 0) + w * (min (C j) 0 * top c b j + 0)) + v * ((1 - w) * (min (C j) 0 * top c b j + 0) + w * (min (C j) 0 * top c b j + 0))) ≤ C j * ga j x
    · have a := le_tp I j; rw [hX] at a
      --> H : OnGrid c fun b i l m => a✝ ≤ t * nodes C✝ n c b i l m + nodes D n c b i l m
      --> a : ga j x ≤ top c b j
      linarith [mul_le_mul_of_nonpos_left a (min_le_right (C j) 0), mul_le_mul_of_nonneg_right (min_le_left (C j) 0) (show 0 ≤ ga j x from (exp_pos _).le)]
    --> h✝ : ¬cut C c b j = 0  ⊢ (long)
    trans C j*(av i u (node (C j) c b 0 · j)*av l v (node (C j) c b 1 · j)*av m w (node (C j) c b 2 · j))
    · simp only [av]; apply le_of_eq; ring
    --> ⊢ C j * (((av i u fun x => node (C j) c b 0 x j) * av l v fun x => node (C j) c b 1 x j) * av m w fun x => node (C j) c b 2 x j) ≤ C j * ga j x
    rw [show ga j x = exp (-ex j*(x 0-ce j 0)^2)*exp (-ex j*(x 1-ce j 1)^2)*exp (-ex j*(x 2-ce j 2)^2) by simp [ga, gs, nsq, vec, mul_add, exp_add]]
    --> ⊢ … ≤ C j * (rexp (-ex j * (x.ofLp 0 - ce j 0) ^ 2) * rexp (-ex j * (x.ofLp 1 - ce j 1) ^ 2) * rexp (-ex j * (x.ofLp 2 - ce j 2) ^ 2))
    have m3 {a b c d e f : ℝ} (ha : 0 ≤ a) (hb : 0 ≤ b) (hc : 0 ≤ c) (h : a ≤ d) (k : b ≤ e) (l : c ≤ f) : a*b*c ≤ d*e*f := by
      have := ha.trans h; have := hb.trans k; /-> this✝ : 0 ≤ d;  this : 0 ≤ e -/ gcongr
    by_cases h : C j < 0
    --> h : C j < 0
    · exact mul_le_mul_of_nonpos_left (m3 (exp_pos _).le (exp_pos _).le (exp_pos _).le ((U _ j).1 h) ((V _ j).1 h) ((W _ j).1 h)) h.le
    --> h : ¬C j < 0
    · exact mul_le_mul_of_nonneg_left (m3 (le_av hu fun _ _ _ => node0 ..) (le_av hv fun _ _ _ => node0 ..) (le_av hw fun _ _ _ => node0 ..) ((U _ j).2 h) ((V _ j).2 h) ((W _ j).2 h)) (not_lt.1 h)
  have : a ≤ av i u (fun I => av l v fun L => av m w fun M => t*nodes C n c b I L M+nodes D n c b I L M) :=
    le_av hu fun I _ _ => le_av hv fun L _ _ => le_av hw fun M _ _ => by
      --> I : ℕ;  x✝⁵ : i ≤ I;  x✝⁴ : I ≤ i + 1;  L : ℕ;  x✝³ : l ≤ L;  x✝² : L ≤ l + 1;  M : ℕ;  x✝¹ : m ≤ M
      --> x✝ : M ≤ m + 1  ⊢ a ≤ t * nodes C n c b I L M + nodes D n c b I L M
      exact H b hb I (by omega) L (by omega) M (by omega)
  refine this.trans (le_trans (le_of_eq ?_) (add_le_add (mul_le_mul_of_nonneg_left (K C) ht) (K D)))
  --> ⊢ (av i u fun I => av l v fun L => av m w fun M => t * nodes C n c b I L M + nodes D n c b I L M) = (t * av i u fun I => av l v fun L => av m w fun M => nodes C n c b I L M) + av i u fun I => av l v fun L => av m w fun M => nodes D n c b I L M
  simp only [av]; ring
end Mu
end
end

-- Module Res
def Res.Facts : Prop :=
  ((∀ «i» : ℕ, «i» < (8 : ℕ) → ((0 : ℝ) < (Numerics.«par» «i»))) ∧ ((Numerics.«NM» ≤ (Numerics.«NJ» + (1 : ℕ))) ∧ ((Numerics.«NC» ≤ Numerics.«NB») ∧ (((Numerics.«fc» (0 : ℕ)) = (0 : ℝ)) ∧ ((∀ «j» : ℕ, «j» < Numerics.«NJ» → ((0 : ℝ) < (Numerics.«fc» («j» + (1 : ℕ))))) ∧ (∀ … (the rest restates the numerics in Lean)
section
noncomputable section
namespace Mu
open QM Real Finset Numerics
def ch (a : ℕ) : Fn := ga (NJ+a+1)
@[fun_prop] lemma ch_t (a) : Trial (ch a) := ga_t _
@[fun_prop] lemma ch_r (a) : Rapid (ch a) := ga_r _
@[fun_prop] lemma ch_d (a) : Differentiable ℝ (ch a) := ga_d _
def cv (c : ℕ → ℝ) : Fn := lc (range NB) c ch
@[fun_prop] lemma cv_t (c) : Trial (cv c) := lc_t ch_t
@[fun_prop] lemma cv_r (c) : Rapid (cv c) := lc_r ch_r
@[fun_prop] lemma cv_d (c) : Differentiable ℝ (cv c) := lc_d ch_d
def Wt (s : ℕ) : Fn := lc (range NM) (co s) ga
@[fun_prop] lemma Wt_s (s) : Slow (Wt s) := lc_s ga_s
@[fun_prop] lemma Wt_w (s) : Weight (Wt s) := (Wt_s s).weight
lemma mS_eq (a b) : mS a b = ip (ch a) (ch b) := ov_eq ..
lemma mT_eq (a b) : mT a b = TT (ch a) (ch b) := ki_eq ..
def BF (n : ℕ) (M : ℕ → ℕ → ℝ) (x y : ℕ → ℝ) := ∑ i ∈ range n, x i*∑ j ∈ range n, M i j*y j
def dt (n : ℕ) (z L : ℕ → ℝ) := ∑ i ∈ range n, L i*z i
section
variable {n m : ℕ} {M K : ℕ → ℕ → ℝ} {x y z : ℕ → ℝ} {c : ℝ}
lemma BF_add : BF n (fun i j => M i j+K i j) x y = BF n M x y+BF n K x y := by simp only [BF, add_mul, mul_add, sum_add_distrib]
lemma BF_sub : BF n (fun i j => M i j-K i j) x y = BF n M x y-BF n K x y := by simp only [BF, sub_mul, mul_sub, sum_sub_distrib]
lemma BF_mul : BF n (fun i j => c*M i j) x y = c*BF n M x y := by simp only [BF, mul_sum]; congr! 2; ring
lemma BF_s : BF n (fun i j => ∑ k ∈ range m, M i k*K j k) z z = ∑ k ∈ range m, dt n z (M · k)*dt n z (K · k) := by
  simp only [dt, sum_mul_sum]; simp only [BF, mul_sum, sum_mul]; symm; rw [sum_comm]; congr! 1; rw [sum_comm]; congr! 2; /-> a✝² : x✝² ∈ range n;  a✝¹ : x✝¹ ∈ range n;  a✝ : x✝ ∈ range m  ⊢ M x✝² x✝ * z x✝² * (K x✝¹ x✝ * z x✝¹) = z x✝² * (M x✝² x✝ * K x✝¹ x✝ * z x✝¹) -/ ring
lemma BF_d : BF n (fun i j => if i = j then x i else 0) z z = ∑ i ∈ range n, z i*(x i*z i) := sum_congr rfl fun i h => by simp [mem_range.1 h]
lemma BF_p (h : psd n M) (z) : 0 ≤ BF n M z z := by simpa only [BF, mul_sum, mul_assoc] using h z
lemma dt_add : dt n z (fun i => x i+y i) = dt n z x+dt n z y := by simp only [dt, add_mul, sum_add_distrib]
lemma dt_sub : dt n z (fun i => x i-y i) = dt n z x-dt n z y := by simp only [dt, sub_mul, sum_sub_distrib]
lemma dt_mul : dt n z (fun i => c*x i) = c*dt n z x := by simp only [dt, mul_sum, mul_assoc]
lemma dt_sum : dt n z (fun i => ∑ k ∈ range m, M i k) = ∑ k ∈ range m, dt n z (M · k) := by simp only [dt, sum_mul]; exact sum_comm
lemma dt_ite (p) [Decidable p] : dt n z (fun i => if p then x i else y i) = if p then dt n z x else dt n z y := by split_ifs <;> rfl
lemma sum_cut (h : m ≤ n) : ∑ i ∈ range n, (if i < m then x i else 0)*y i = ∑ i ∈ range m, x i*y i := by
  obtain ⟨k, rfl⟩ := Nat.exists_eq_add_of_le h
  --> k : ℕ;  h : m ≤ m + k
  --> ⊢ ∑ i ∈ range (m + k), (if i < m then x i else 0) * y i = ∑ i ∈ range m, x i * y i
  rw [sum_range_add]; /-> ⊢ ∑ x_1 ∈ range m, (if x_1 < m then x x_1 else 0) * y x_1 + ∑ x_1 ∈ range k, (if m + x_1 < m then x (m + x_1) else 0) * y (m + x_1) = ∑ i ∈ range m, x i * y i -/ simp [sum_range]
lemma ip_cv : ip (cv x) (cv y) = BF NB mS x y := by simp only [cv, ipB.lr ch_r ch_r, BF, mS_eq]
lemma TT_cv : TT (cv x) (cv y) = BF NB mT x y := by simp only [cv, TT_lr ch_t ch_d, BF, mT_eq]
end
structure Orth (e : Fn) : Prop where
  t : Trial e
  d : Differentiable ℝ e
  o : ∀ c, TT (cv c) e = -ip (cv c) e/2
def bv (ρ : Fn) (i : ℕ) := if i < NB then CC (ch i) ρ else ip (ch (i-NB)) ρ
lemma er0 (a b) : er (a+1) 0 (b+1) 0 = CC (ga (a+1)) (ga (b+1)) := by simp only [er_eq, ga0, mul_one]
lemma resid {e ρ} (O : Orth e) (r : Rapid ρ) (t) (hs : 0 < par (2*t)) (hk : 0 < par (2*t+1)) (x : ℕ → ℝ) :
    2*ip ρ e ≤ par (2*t)*TT e e+par (2*t+1)*ip e e+(CC ρ ρ+∑ i ∈ range (NB+NB), x i*(∑ k ∈ range (NB+NB), mH t i k*x k-2*bv ρ i))/par (2*t) := by
  let y (i) := x (NB+i)
  have a : ∑ i ∈ range (NB+NB), x i*bv ρ i = CC (cv x) ρ+ip (cv y) ρ := by
    rw [sum_range_add, cv, cv, CCB.l ch_r r, ipB.l ch_r r]; /-> ⊢ ∑ x_1 ∈ range NB, x x_1 * bv ρ x_1 + ∑ x_1 ∈ range NB, x (NB + x_1) * bv ρ (NB + x_1) = ∑ i ∈ range NB, x i * CC (ch i) ρ + ∑ i ∈ range NB, y i * ip (ch i) ρ -/ simp [sum_range, bv, y]
  have b : BF (NB+NB) (mH t) x x = BF NB (fun i j => CC (ch i) (ch j)+par (2*t)/par (2*t+1)*mS i j) x x+BF NB (fun i j => (1-par (2*t)/par (2*t+1)/2)*mS i j) x y+BF NB (fun i j => (1-par (2*t)/par (2*t+1)/2)*mS i j) y x+BF NB (fun i j => mT i j+par (2*t)/par (2*t+1)/4*mS i j) y y := by
    simp only [BF, sum_range_add, mul_add, sum_add_distrib]; simp [sum_range, mH, y, er0, ch]; ring
  simp only [BF_add, BF_mul, ← ip_cv, ← TT_cv] at b
  --> b : BF (NB + NB) (mH t) x x = BF NB (fun i j => CC (ch i) (ch j)) x x + par (2 * t) / par (2 * t + 1) * ip (cv x) (cv x) + … * ip (cv x) (cv y) + … * ip (cv y) (cv x) + (TT (cv y) (cv y) + par (2 * t) / par (2 * t + 1) / 4 * ip (cv y) (cv y))
  rw [show BF NB (fun i j => CC (ch i) (ch j)) x x = CC (cv x) (cv x) from (CCB.lr ch_r ch_r).symm, BF] at b
  --> b : ∑ i ∈ range (NB + NB), x i * ∑ j ∈ range (NB + NB), mH t i j * x j = CC (cv x) (cv x) + … + … + … + …
  simp only [mul_sub, sum_sub_distrib, mul_left_comm (x _) 2, ← mul_sum, a, b]
  --> ⊢ 2 * ip ρ e ≤ … + (CC ρ ρ + (CC (cv x) (cv x) + par (2 * t) / par (2 * t + 1) * ip (cv x) (cv x) + (1 - par (2 * t) / par (2 * t + 1) / 2) * ip (cv x) (cv y) + (1 - par (2 * t) / par (2 * t + 1) / 2) * ip (cv y) (cv x) + (TT (cv y) (cv y) + par (2 * t) / par (2 * t + 1) / 4 * ip (cv y) (cv y)) - 2 * (CC (cv x) ρ + ip (cv y) ρ))) / par (2 * t)
  have c := dual' (r.sub (cv_r x)) O.t (cv_t y) O.d (cv_d y) hs
  --> c : 2 * (ip (fun x_1 => ρ x_1 - cv x x_1) e - TT (cv y) e) ≤ par (2 * t) * TT e e + (((CC (fun x_1 => ρ x_1 - cv x x_1) fun x_1 => ρ x_1 - cv x x_1) - 2 * ip (cv y) fun x_1 => ρ x_1 - cv x x_1) + TT (cv y) (cv y)) / par (2 * t)
  have d := ipB.cs ip0 ((cv_r x).add ((cv_r y).const_mul (-1/2))) O.t.rapid hk
  --> d : 2 * ip (fun x_1 => cv x x_1 + -1 / 2 * cv y x_1) e ≤ par (2 * t + 1) * ip e e + (ip (fun x_1 => cv x x_1 + -1 / 2 * cv y x_1) fun x_1 => cv x x_1 + -1 / 2 * cv y x_1) / par (2 * t + 1)
  rw [CCB.sqs r (cv_r x), ipc (cv y), ipB.sub r (cv_r x) O.t.rapid, ipB.sub r (cv_r x) (cv_r y), O.o, CCB.comm r (cv_r x)] at c
  --> c : 2 * (ip ρ e - ip (cv x) e - -ip (cv y) e / 2) ≤ par (2 * t) * TT e e + (CC ρ ρ - 2 * CC (cv x) ρ + CC (cv x) (cv x) - 2 * (ip ρ (cv y) - ip (cv x) (cv y)) + TT (cv y) (cv y)) / par (2 * t)
  rw [ipB.sq (cv_r x) (cv_r y), ipB.add (cv_r x) (by fun_prop) O.t.rapid, ipB.mul] at d
  --> d : 2 * (ip (cv x) e + -1 / 2 * ip (cv y) e) ≤ par (2 * t + 1) * ip e e + (ip (cv x) (cv x) + 2 * (-1 / 2) * ip (cv x) (cv y) + (-1 / 2) ^ 2 * ip (cv y) (cv y)) / par (2 * t + 1)
  rw [ipc (cv y) ρ, ipc (cv y) (cv x)]
  --> ⊢ 2 * ip ρ e ≤ … + (CC ρ ρ + (… + … * ip (cv x) (cv y) + … - 2 * (CC (cv x) ρ + ip ρ (cv y)))) / par (2 * t)
  linear_combination (norm := skip) c+d
  --> ⊢ 2 * ip ρ e + (par (2 * t) * TT e e + (CC ρ ρ - 2 * CC (cv x) ρ + CC (cv x) (cv x) - 2 * (ip ρ (cv y) - ip (cv x) (cv y)) + TT (cv y) (cv y)) / par (2 * t) + (par (2 * t + 1) * ip e e + (ip (cv x) (cv x) + 2 * (-1 / 2) * ip (cv x) (cv y) + (-1 / 2) ^ 2 * ip (cv y) (cv y)) / par (2 * t + 1))) - (… + (2 * (ip ρ e - ip (cv x) e - -ip (cv y) e / 2) + 2 * (ip (cv x) e + -1 / 2 * ip (cv y) e))) ≤ 0
  apply le_of_eq; field_simp; ring
lemma cnt {P : ℕ → ℕ → ℕ → Prop} {_ : ∀ i l m, Decidable (P i l m)} (h : ∑ i ∈ range 9, ∑ l ∈ range 9, ∑ m ∈ range 9, (if P i l m then 0 else 1) = 0) : ∀ i < 9, ∀ l < 9, ∀ m < 9, P i l m := by simpa using h
lemma blocks (n) (f : ℕ → ℕ) (g : ℕ → ℝ) : ∑ q ∈ range n, (if ∑ r ∈ range 8, f (q*8+r) = 0 then 0 else ∑ r ∈ range 8, if f (q*8+r) = 0 then 0 else g (q*8+r)) = ∑ j ∈ range (n*8), if f j = 0 then 0 else g j := by
  induction n with
  --> ⊢ (∑ q ∈ range 0, …) = ∑ j ∈ range (0 * 8), if f j = 0 then 0 else g j
  | zero => simp
  | succ n ih =>
    --> ih : (∑ q ∈ range n, if ∑ r ∈ range 8, f (q * 8 + r) = 0 then 0 else ∑ r ∈ range 8, if f (q * 8 + r) = 0 then 0 else g (q * 8 + r)) = ∑ j ∈ range (n * 8), if f j = 0 then 0 else g j
    --> ⊢ (∑ q ∈ range (n + 1), …) = ∑ j ∈ range ((n + 1) * 8), if f j = 0 then 0 else g j
    rw [sum_range_succ, ih, Nat.succ_mul, sum_range_add]; congr 1
    --> ⊢ (if ∑ r ∈ range 8, f (n * 8 + r) = 0 then 0 else ∑ r ∈ range 8, if f (n * 8 + r) = 0 then 0 else g (n * 8 + r)) = ∑ x ∈ range 8, if f (n * 8 + x) = 0 then 0 else g (n * 8 + x)
    split_ifs with h; exact (sum_eq_zero fun r hr => if_pos (sum_eq_zero_iff.1 h r hr)).symm; /-> h : ¬∑ r ∈ range 8, f (n * 8 + r) = 0  ⊢ (∑ r ∈ range 8, …) = ∑ r ∈ range 8, if f (n * 8 + r) = 0 then 0 else g (n * 8 + r) -/ rfl
variable (H : Res.Facts)
include H
lemma parp (i) (h : i < 8 := by norm_num) : 0 < par i := H.1.1 i h
lemma thv (GG : Grid.Facts) (x) : 0 < Wt 3 x ∧ par 7^2 ≤ 4*Wt 3 x*Wt 2 x := by
  have h : OnGrid 2 fun b i l m => 0 ≤ hyp (nodes (co 3) NM 2 b i l m) (nodes (co 2) NM 2 b i l m) := fun b hb => cnt ((H.2.2.1 b hb.1).resolve_left (not_not.2 hb.2))
  simp only [hyp, le_min_iff] at h
  --> h : OnGrid 2 fun b i l m => 0 ≤ nodes (co 3) NM 2 b i l m - 1 / 128 ∧ 0 ≤ 4 * nodes (co 3) NM 2 b i l m * nodes (co 2) NM 2 b i l m - par 7 ^ 2
  have a : 1/128 ≤ 0*Wt 3 x+Wt 3 x := grid2 GG (by omega) (c := 2) le_rfl (fun b B i I l L m M => by have := (h b B i I l L m M).1; beta_reduce; linarith) x
  have p : 0 < Wt 3 x := by linarith
  have b (t : ℝ) : t*par 7 ≤ t^2*Wt 3 x+Wt 2 x := grid2 GG (by omega) (c := 2) (sq_nonneg t) (fun b B i I l L m M => by
    --> t : ℝ;  b : ℕ;  B : b < tn 2 ∧ kid 2 b = 0;  i : ℕ;  I : i < 9;  l : ℕ;  L : l < 9;  m : ℕ;  M : m < 9
    --> ⊢ (fun b i l m => t * par 7 ≤ t ^ 2 * nodes (co 3) NM 2 b i l m + nodes (co 2) NM 2 b i l m) b i l m
    have := h b B i I l L m M; beta_reduce at this ⊢
    --> this : 0 ≤ nodes (co 3) NM 2 b i l m - 1 / 128 ∧ 0 ≤ 4 * nodes (co 3) NM 2 b i l m * nodes (co 2) NM 2 b i l m - par 7 ^ 2
    --> ⊢ t * par 7 ≤ t ^ 2 * nodes (co 3) NM 2 b i l m + nodes (co 2) NM 2 b i l m
    generalize nodes (co 3) NM 2 b _ l m = u at *
    --> u : ℝ;  this : 0 ≤ u - 1 / 128 ∧ 0 ≤ 4 * u * nodes (co 2) NM 2 b i l m - par 7 ^ 2
    --> ⊢ t * par 7 ≤ t ^ 2 * u + nodes (co 2) NM 2 b i l m
    apply le_of_mul_le_mul_left (a := u) <;> linarith [this.1, this.2, sq_nonneg (2*t*u-par 7)]) x
  have := b (par 7/(2*Wt 3 x))
  --> this : par 7 / (2 * Wt 3 x) * par 7 ≤ (par 7 / (2 * Wt 3 x)) ^ 2 * Wt 3 x + Wt 2 x
  field_simp at this; /-> this : par 7 ^ 2 * 2 ≤ par 7 ^ 2 + 2 ^ 2 * Wt 3 x * Wt 2 x -/ exact ⟨p, by linarith⟩
lemma frames (GG : Grid.Facts) {e} (O : Orth e) : wp (Wt 1) e e+5*wp (Wt 4) e e+par 1*ip e e+∑ k, wp (Wt 3) (pd (unit k) e) (pd (unit k) e) ≤ (par 6+par 2)*TT e e := by
  obtain ⟨-, hM, -, f0, fp, -⟩ := H.1
  --> hM : NM ≤ NJ + 1;  f0 : fc 0 = 0;  fp : ∀ j < NJ, 0 < fc (j + 1)
  have t := O.t
  --> t : Trial e
  have G (c) (hc : c < 2) {u} (hu : Rapid u) : (if c = 0 then par 1+par 3 else -par 6)*ip u u ≤ ∑ j ∈ range (NJ+1), ck c j*wp (ga j) u u := by
    rw [← wp_lc (fun _ => (ga_s _).weight) hu hu, ← wp_c]
    --> ⊢ wp (fun x => if c = 0 then par 1 + par 3 else -par 6) u u ≤ wp (lc (range (NJ + 1)) (ck c) fun x => ga x) u u
    refine wp_mono (.const _) (lc_s ga_s).weight hu 0 fun x _ => ?_
    --> x : Space;  x✝ : x ≠ 0
    --> ⊢ (if c = 0 then par 1 + par 3 else -par 6) ≤ lc (range (NJ + 1)) (ck c) (fun x => ga x) x
    have := grid2 GG (by omega) (a := if c = 0 then par 1+par 3 else -par 6) (C := ck c) (D := ck c) (n := NJ+1) (c := c) le_rfl (by
      --> ⊢ OnGrid c fun b i l m => … ≤ 0 * nodes (ck c) (NJ + 1) c b i l m + nodes (ck c) (NJ + 1) c b i l m
      intro b hb i I l L m M
      --> b : ℕ;  hb : b < tn c ∧ kid c b = 0;  i : ℕ;  I : i < 9;  l : ℕ;  L : l < 9;  m : ℕ;  M : m < 9
      --> ⊢ (if c = 0 then par 1 + par 3 else -par 6) ≤ 0 * nodes (ck c) (NJ + 1) c b i l m + nodes (ck c) (NJ + 1) c b i l m
      simp only [zero_mul, zero_add]
      --> ⊢ (if c = 0 then par 1 + par 3 else -par 6) ≤ nodes (ck c) (NJ + 1) c b i l m
      refine (cnt ((H.2.1.2 c hc b hb.1).resolve_left (not_not.2 hb.2)) i I l L m M).trans_eq (congrArg₂ (·+·) rfl ?_)
      let t (k i j) := if cut (ck c) c b j = 0 then 0 else node (ck c j) c b k i j
      refine (blocks _ (cut (ck c) c b) fun j => ck c j*t 0 i j*t 1 l j*t 2 m j).trans ?_
      --> ⊢ (∑ j ∈ range ((NJ + 1) / 8 * 8), if cut (ck c) c b j = 0 then 0 else ck c j * t 0 i j * t 1 l j * t 2 m j) = ∑ j ∈ range (NJ + 1), if cut (ck c) c b j = 0 then 0 else ck c j * node (ck c j) c b 0 i j * node (ck c j) c b 1 l j * node (ck c j) c b 2 m j
      rw [H.2.1.1]; simp +contextual only [t, if_false]) x
    --> this : (if c = 0 then par 1 + par 3 else -par 6) ≤ 0 * lc (range (NJ + 1)) (ck c) ga x + lc (range (NJ + 1)) (ck c) ga x
    linarith
  have a := G 0 (by simp) t.rapid
  --> a : (if 0 = 0 then par 1 + par 3 else -par 6) * ip e e ≤ ∑ j ∈ range (NJ + 1), ck 0 j * wp (ga j) e e
  have b := sum_le_sum fun k (_ : k ∈ univ) => G 1 (by simp) (u := pd (unit k) e) (by fun_prop)
  --> b : ∑ i, (if 1 = 0 then par 1 + par 3 else -par 6) * ip (pd (unit i) e) (pd (unit i) e) ≤ ∑ i, ∑ j ∈ range (NJ + 1), ck 1 j * wp (ga j) (pd (unit i) e) (pd (unit i) e)
  have W (s) {u} (hu : Rapid u) : ∑ j ∈ range NM, co s j*wp (ga j) u u = wp (Wt s) u u := (wp_lc (fun _ => (ga_s _).weight) hu hu).symm
  have W2 (k) := W 3 (u := pd (unit k) e) (by fun_prop)
  --> W2 : ∀ (k : Fin 3), ∑ j ∈ range NM, co 3 j * wp (ga j) (pd (unit k) e) (pd (unit k) e) = wp (Wt 3) (pd (unit k) e) (pd (unit k) e)
  simp only [ck, if_true, one_ne_zero, if_false, sub_mul, sum_sub_distrib, sum_cut hM] at a b
  --> a : (par 1 + par 3) * ip e e ≤ ∑ x ∈ range (NJ + 1), fc x * wp (ga x) e e - ∑ i ∈ range NM, (co 1 i + 5 * co 4 i) * wp (ga i) e e
  --> b : ∑ x, -par 6 * ip (pd (unit x) e) (pd (unit x) e) ≤ ∑ x, ∑ x_1 ∈ range (NJ + 1), (-if x_1 = 0 then 0 else fc x_1 / (2 * ex x_1)) * wp (ga x_1) (pd (unit x) e) (pd (unit x) e) - ∑ x, ∑ i ∈ range NM, co 3 i * wp (ga i) (pd (unit x) e) (pd (unit x) e)
  simp only [add_mul, mul_assoc, sum_add_distrib, ← mul_sum, W _ t.rapid, sum_range_succ', f0] at a
  --> a : par 1 * ip e e + par 3 * ip e e ≤ ∑ k ∈ range NJ, fc (k + 1) * wp (ga (k + 1)) e e + 0 * wp (ga 0) e e - (wp (Wt 1) e e + 5 * wp (Wt 4) e e)
  simp only [W2, sum_range_succ', if_true, Nat.succ_ne_zero, if_false, neg_mul, zero_mul, add_zero, sum_neg_distrib, ← mul_sum] at b
  --> b : -(par 6 * ∑ i, ip (pd (unit i) e) (pd (unit i) e)) ≤ -∑ x, ∑ x_1 ∈ range NJ, fc (x_1 + 1) / (2 * ex (x_1 + 1)) * wp (ga (x_1 + 1)) (pd (unit x) e) (pd (unit x) e) - ∑ x, wp (Wt 3) (pd (unit x) e) (pd (unit x) e)
  let z (j) := fc (j+1)*ip (ga (j+1)) e/vol (ex (j+1))
  have c : ∑ j ∈ range NJ, fc (j+1)*wp (ga (j+1)) e e ≤ ∑ j ∈ range NJ, z j*ip (ga (j+1)) e+∑ k, ∑ j ∈ range NJ, fc (j+1)/(2*ex (j+1))*wp (ga (j+1)) (pd (unit k) e) (pd (unit k) e) := by
    rw [sum_comm, ← sum_add_distrib]; refine sum_le_sum fun j hj => (mul_le_mul_of_nonneg_left (poinc j t) (fp j (mem_range.1 hj)).le).trans_eq ?_
    --> j : ℕ;  hj : j ∈ range NJ
    --> ⊢ fc (j + 1) * (ip (ga (j + 1)) e ^ 2 / vol (ex (j + 1)) + (∑ k, …) / (2 * ex (j + 1))) = z j * ip (ga (j + 1)) e + ∑ x, fc (j + 1) / (2 * ex (j + 1)) * wp (ga (j + 1)) (pd (unit x) e) (pd (unit x) e)
    simp only [← mul_sum, z]; /-> ⊢ … = fc (j + 1) * ip (ga (j + 1)) e / vol (ex (j + 1)) * ip (ga (j + 1)) e + fc (j + 1) / (2 * ex (j + 1)) * ∑ k, wp (ga (j + 1)) (pd (unit k) e) (pd (unit k) e) -/ ring
  let ρ := lc (range NJ) z fun j => ga (j+1)
  have d := resid (ρ := ρ) O (lc_r ga_r) 1 (parp H 2) (parp H 3) fun k => dt NJ z (fX · k)
  --> d : 2 * ip ρ e ≤ par (2 * 1) * TT e e + par (2 * 1 + 1) * ip e e + (CC ρ ρ + ∑ i ∈ range (NB + NB), (dt NJ z fun x => fX x i) * ((∑ k ∈ range (NB + NB), mH 1 i k * dt NJ z fun x => fX x k) - 2 * bv ρ i)) / par (2 * 1)
  have p := BF_p H.2.2.2.2.1 z
  --> p : 0 ≤ BF NJ (fun i j => (if i = j then par 2 * vol (ex (i + 1)) / fc (i + 1) else 0) - er (i + 1) 0 (j + 1) 0 - ∑ k ∈ range (NB + NB), fX i k * fY j k) z z
  have B (k) : dt NJ z (fB · k) = bv ρ k := by
    simp only [fB, dt_ite, bv, ρ, CCB.r ga_r (ch_r _), ipB.r ga_r (ch_r _), er0, ov_eq]; /-> ⊢ (if k < NB then dt NJ z fun i => CC (ga (NJ + k + 1)) (ga (i + 1)) else dt NJ z fun i => ip (ga (NJ + (k - NB) + 1)) (ga (i + 1))) = if k < NB then ∑ i ∈ range NJ, CC (ch k) (ga (i + 1)) * z i else ∑ i ∈ range NJ, ip (ch (k - NB)) (ga (i + 1)) * z i -/ rfl
  simp only [BF_sub, BF_s, BF_d, fY, dt_sub, dt_sum, dt_mul, B, er0] at p
  --> p : 0 ≤ ∑ i ∈ range NJ, z i * (… * z i) - BF NJ (fun i j => CC (ga (i + 1)) (ga (j + 1))) z z - ∑ x ∈ range (NB + NB), (dt NJ z fun x_1 => fX x_1 x) * ((∑ x_1 ∈ range (NB + NB), mH 1 x x_1 * dt NJ z fun i => fX i x_1) - 2 * bv ρ x)
  rw [BF, ← CCB.lr ga_r ga_r] at p
  --> p : 0 ≤ … - CC (lc (range NJ) z fun i => ga (i + 1)) (lc (range NJ) z fun i => ga (i + 1)) - …
  have q : ∑ i ∈ range NJ, z i*(par 2*vol (ex (i+1))/fc (i+1)*z i) = par 2*ip ρ e := by
    rw [ipB.l ga_r t.rapid, mul_sum]; refine sum_congr rfl fun j hj => ?_
    --> j : ℕ;  hj : j ∈ range NJ
    --> ⊢ z j * (par 2 * vol (ex (j + 1)) / fc (j + 1) * z j) = par 2 * (z j * ip (ga (j + 1)) e)
    have := fp j (mem_range.1 hj); have := ex_p j
    --> this✝ : 0 < fc (j + 1);  this : 0 < ex (j + 1)
    have : 0 < vol (ex (j+1)) := by unfold vol; /-> ⊢ 0 < √(π / ex (j + 1)) ^ 3 -/ positivity
    simp only [z]; /-> ⊢ fc (j + 1) * ip (ga (j + 1)) e / vol (ex (j + 1)) * (… * (fc (j + 1) * ip (ga (j + 1)) e / vol (ex (j + 1)))) = par 2 * (fc (j + 1) * ip (ga (j + 1)) e / vol (ex (j + 1)) * ip (ga (j + 1)) e) -/ field_simp
  rw [q, sub_sub, sub_nonneg, ← div_le_iff₀' (parp H 2)] at p
  --> p : (… + …) / par 2 ≤ ip ρ e
  rw [← ipB.l ga_r t.rapid] at c
  --> c : … ≤ ip (lc (range NJ) z fun i => ga (i + 1)) e + …
  simp only [Nat.reduceMul, Nat.reduceAdd, ρ, TT] at d p ⊢
  --> d : 2 * ip (lc (range NJ) z fun j => ga (j + 1)) e ≤ par 2 * ∑ k, ip (pd (unit k) e) (pd (unit k) e) + par 3 * ip e e + (CC (lc (range NJ) z fun j => ga (j + 1)) (lc (range NJ) z fun j => ga (j + 1)) + ∑ x ∈ range (NB + NB), (dt NJ z fun x_1 => fX x_1 x) * ((∑ k ∈ range (NB + NB), mH 1 x k * dt NJ z fun x => fX x k) - 2 * bv (lc (range NJ) z fun j => ga (j + 1)) x)) / par 2
  --> p : (… + ∑ x ∈ range (NB + NB), (dt NJ z fun x_1 => fX x_1 x) * (… - 2 * bv (lc (range NJ) z fun i => ga (i + 1)) x)) / par 2 ≤ ip (lc (range NJ) z fun j => ga (j + 1)) e
  --> ⊢ … ≤ (par 6 + par 2) * ∑ k, ip (pd (unit k) e) (pd (unit k) e)
  linarith
lemma proj {u} (t : Trial u) (d : Differentiable ℝ u) (β : ℕ → ℝ) : ∃ z e, Orth e ∧ u = (fun x => cv z x+e x) ∧ β = fun i => z (NB+i) := by
  let A : Matrix (Fin NB) (Fin NB) ℝ := .of fun i j => mT i j+mS i j/2
  let Z (v : Fin NB → ℝ) (i : ℕ) := if h : i < NB then v ⟨i,h⟩ else β (i-NB)
  have zz (v) (i : Fin NB) : Z v i = v i := by simp [Z]
  have I : Function.Injective A.mulVecLin := by
    rw [injective_iff_map_eq_zero]; intro v h
    --> v : Fin NB → ℝ;  h : A.mulVecLin v = 0  ⊢ v = 0
    have k (i : Fin NB) : ∑ j : Fin NB, (mT i j+mS i j/2)*v j = 0 := congrFun h i
    have p := BF_p H.2.2.2.1 (Z v)
    --> p : 0 ≤ BF NB (fun a b => mT a b + mS a b / 2 - if a = b then tiny else 0) (Z v) (Z v)
    rw [BF_sub, BF_d] at p; simp only [BF, sum_range, zz, k, mul_zero, sum_const_zero, mul_left_comm _ tiny, ← mul_sum] at p
    --> p : 0 ≤ 0 - tiny * ∑ x, v x * v x
    have : 0 < tiny := by norm_num [tiny]
    exact dotProduct_self_eq_zero.1 (le_antisymm (by unfold dotProduct; nlinarith) (sum_nonneg fun _ _ => mul_self_nonneg _))
  obtain ⟨v, h⟩ := LinearMap.injective_iff_surjective.1 I fun i => TT (ch i) u+ip (ch i) u/2
  --> v : Fin NB → ℝ;  h : A.mulVecLin v = fun i => TT (ch ↑i) u + ip (ch ↑i) u / 2
  have te := t.sub (cv_t (Z v))
  --> te : Trial fun x => u x - cv (Z v) x
  refine ⟨Z v, fun x => u x-cv (Z v) x, ⟨te, by fun_prop, fun c => ?_⟩, by simp, by simp [Z]⟩
  --> c : ℕ → ℝ  ⊢ (TT (cv c) fun x => u x - cv (Z v) x) = (-ip (cv c) fun x => u x - cv (Z v) x) / 2
  rw [show cv c = lc _ c ch from rfl, TT_l ch_t ch_d te, ipB.l ch_r te.rapid, ← sum_neg_distrib, sum_div, sum_range, sum_range]; refine sum_congr rfl fun i _ => ?_
  --> i : Fin NB;  x✝ : i ∈ univ
  --> ⊢ (c ↑i * TT (ch ↑i) fun x => u x - cv (Z v) x) = -(c ↑i * ip (ch ↑i) fun x => u x - cv (Z v) x) / 2
  have k : ∑ j : Fin NB, (mT i j+mS i j/2)*v j = _ := congrFun h i
  --> k : ∑ j, (mT ↑i ↑j + mS ↑i ↑j / 2) * v j = TT (ch ↑i) u + ip (ch ↑i) u / 2
  have a : TT (ch i) (fun x => u x-cv (Z v) x) = TT (ch i) u-TT (ch i) (cv (Z v)) := by
    simp only [TTc (ch i)]; simp only [TT, ← sum_sub_distrib]; refine sum_congr rfl fun k _ => ?_
    --> k : Fin 3;  x✝ : k ∈ univ
    --> ⊢ ip (pd (unit k) fun x => u x - cv (Z v) x) (pd (unit k) (ch ↑i)) = ip (pd (unit k) u) (pd (unit k) (ch ↑i)) - ip (pd (unit k) (cv (Z v))) (pd (unit k) (ch ↑i))
    rw [← ipB.sub (by fun_prop) (by fun_prop) (by fun_prop)]; congr 1; ext x; /-> x : Space  ⊢ pd (unit k) (fun x => u x - cv (Z v) x) x = pd (unit k) u x - pd (unit k) (cv (Z v)) x -/ exact pd_sub (d x) (cv_d _ x)
  rw [a, ipc, ipB.sub t.rapid (cv_r _) (ch_r _), ipc u, ipc (cv _), cv, TT_r ch_t ch_d (ch_t _), ipB.r ch_r (ch_r _)]
  --> ⊢ c ↑i * (TT (ch ↑i) u - ∑ i_1 ∈ range NB, TT (ch ↑i) (ch i_1) * Z v i_1) = -(c ↑i * (ip (ch ↑i) u - ∑ i_1 ∈ range NB, ip (ch ↑i) (ch i_1) * Z v i_1)) / 2
  simp only [sum_range, zz, add_mul, sum_add_distrib, div_mul_eq_mul_div, ← sum_div, mS_eq, mT_eq] at k ⊢
  --> k : ∑ x, TT (ch ↑i) (ch ↑x) * v x + (∑ i_1, ip (ch ↑i) (ch ↑i_1) * v i_1) / 2 = TT (ch ↑i) u + ip (ch ↑i) u / 2
  --> ⊢ c ↑i * (TT (ch ↑i) u - ∑ x, TT (ch ↑i) (ch ↑x) * v x) = -(c ↑i * (ip (ch ↑i) u - ∑ x, ip (ch ↑i) (ch ↑x) * v x)) / 2
  linear_combination -c i*k
end Mu
end
end

-- Module Step
def Step.Facts : Prop :=
  (((0 : ℕ) < Numerics.«NM») ∧ (((((((Numerics.«par» (6 : ℕ)) + (Numerics.«par» (2 : ℕ))) + (Numerics.«par» (0 : ℕ))) + (Numerics.«par» (4 : ℕ))) + (Numerics.«par» (5 : ℕ))) ≤ (Numerics.«par» (8 : ℕ))) ∧ (Numerics.psd Numerics.«NB» fun «a» «b» : ℕ => (Numerics.«mB» «a» … (the rest restates the numerics in Lean)
section
noncomputable section
namespace Mu
open QM Real Finset Numerics
lemma Wt_e (s) {f g} (hf : Rapid f) (hg : Rapid g) : wp (Wt s) f g = ∑ m ∈ range NM, co s m*wp (ga m) f g := wp_lc (fun _ => (ga_s _).weight) hf hg
lemma mV_eq (s a b) : mV s a b = wp (Wt s) (ch a) (ch b) := by rw [Wt_e s (ch_r a) (ch_r b)]; /-> ⊢ mV s a b = ∑ m ∈ range NM, co s m * wp (ga m) (ch a) (ch b) -/ simp only [mV, skip, o4_eq, ch]
lemma wp_cv (s x y) : wp (Wt s) (cv x) (cv y) = BF NB (mV s) x y := by simp only [cv, (wpB (Wt_w s)).lr ch_r ch_r, BF, mV_eq]
lemma Dr (k a) : Rapid (DD k (ch a)) := DD_r k (ch_t a)
lemma mo1_eq (k l a b) : mo1 k l a b = wp (Wt 3) (DD k (ch a)) (DD l (ch b)) := by
  rw [Wt_e 3 (Dr ..) (Dr ..)]; /-> ⊢ mo1 k l a b = ∑ m ∈ range NM, co 3 m * wp (ga m) (DD k (ch a)) (DD l (ch b)) -/ simp only [mo1, skip, mo_eq, ga0, mul_one, ch]
lemma mo2_eq (k l a b) : mo2 k l a b = wp (fun x => Wt 3 x*Wt 3 x) (DD k (ch a)) (DD l (ch b)) := by
  have : (fun x => Wt 3 x*Wt 3 x) = lc (range NM ×ˢ range NM) (fun p => co 3 p.1*co 3 p.2) fun p x => ga p.1 x*ga p.2 x := by
    ext x; simp only [Wt, lc, sum_mul_sum, sum_product]; congr! 2; /-> x : Space;  a✝¹ : x✝¹ ∈ range NM;  a✝ : x✝ ∈ range NM  ⊢ co 3 x✝¹ * ga x✝¹ x * (co 3 x✝ * ga x✝ x) = co 3 x✝¹ * co 3 x✝ * (ga x✝¹ x * ga x✝ x) -/ ring
  rw [this, wp_lc (fun _ => ((ga_s _).mul (ga_s _)).weight) (Dr ..) (Dr ..), sum_product, ← tri _ _ (by intros; /-> ⊢ co 3 (i✝, j✝).1 * co 3 (i✝, j✝).2 * wp (fun x => ga (i✝, j✝).1 x * ga (i✝, j✝).2 x) (DD k (ch a)) (DD l (ch b)) = co 3 (j✝, i✝).1 * co 3 (j✝, i✝).2 * wp (fun x => ga (j✝, i✝).1 x * ga (j✝, i✝).2 x) (DD k (ch a)) (DD l (ch b)) -/ simp only [mul_comm])]
  --> ⊢ mo2 k l a b = ∑ i ∈ range NM, ∑ j ∈ range (i + 1), (if i = j then 1 else 2) * (co 3 (i, j).1 * co 3 (i, j).2 * wp (fun x => ga (i, j).1 x * ga (i, j).2 x) (DD k (ch a)) (DD l (ch b)))
  simp only [mo2, skip]; simp only [mo_eq, mul_sum, ch]; refine sum_congr rfl fun _ _ => sum_congr rfl fun _ _ => ?_; push_cast; /-> x✝² : x✝³ ∈ range NM;  x✝ : x✝¹ ∈ range (x✝³ + 1)  ⊢ co 3 x✝³ * (co 3 x✝¹ * ((if x✝³ = x✝¹ then 1 else 2) * wp (fun x => ga x✝³ x * ga x✝¹ x) (DD k (ga (NJ + a + 1))) (DD l (ga (NJ + b + 1))))) = (if x✝³ = x✝¹ then 1 else 2) * (co 3 x✝³ * co 3 x✝¹ * wp (fun x => ga x✝³ x * ga x✝¹ x) (DD k (ga (NJ + a + 1))) (DD l (ga (NJ + b + 1)))) -/ ring
def VF (s a : ℕ) (k : Fin 3) : Fn := fun x => sgn s k*DD (der s k) (ch a) x
@[fun_prop] lemma VF_r (s a k) : Rapid (VF s a k) := (Dr ..).const_mul _
lemma VF_w (V s a t b k) : wp V (VF s a k) (VF t b k) = sgn s k*sgn t k*wp V (DD (der s k) (ch a)) (DD (der t k) (ch b)) := by
  simp only [wp, VF, ← integral_const_mul]; congr 1; ext; /-> x✝ : Space  ⊢ V x✝ * (sgn s ↑k * DD (der s ↑k) (ch a) x✝ * (sgn t ↑k * DD (der t ↑k) (ch b) x✝)) = sgn s ↑k * sgn t ↑k * (V x✝ * (DD (der s ↑k) (ch a) x✝ * DD (der t ↑k) (ch b) x✝)) -/ ring
def fv (s : ℕ → ℕ) (c : ℕ → ℝ) (k : Fin 3) : Fn := lc (range (4*NB)) c fun i => VF (s i) (i%NB) k
@[fun_prop] lemma fv_r (s c k) : Rapid (fv s c k) := lc_r fun _ => VF_r ..
lemma fv_w {V} (h : Weight V) (s t c d) : ∑ k, wp V (fv s c k) (fv t d k) = BF (4*NB) (fun i j => ∑ k, wp V (VF (s i) (i%NB) k) (VF (t j) (j%NB) k)) c d := by
  simp only [fv, (wpB h).lr (fun _ => VF_r ..) (fun _ => VF_r ..), BF]
  --> ⊢ ∑ k, ∑ i ∈ range (4 * NB), c i * ∑ j ∈ range (4 * NB), … * d j = ∑ x ∈ range (4 * NB), c x * ∑ x_1 ∈ range (4 * NB), (∑ k, wp V (VF (s x) (x % NB) k) (VF (t x_1) (x_1 % NB) k)) * d x_1
  simp only [Fin.sum_univ_three, add_mul, mul_add, sum_add_distrib]
lemma fM_eq : fM = fun i j => ∑ k, wp (Wt 3) (VF (i/NB) (i%NB) k) (VF (j/NB) (j%NB) k)+1/par 4*∑ k, wp (fun x => Wt 3 x*Wt 3 x) (VF (i/NB) (i%NB) k) (VF (j/NB) (j%NB) k) := by
  ext i j; unfold fM; split_ifs with h
  --> i j : ℕ;  h : j ≤ i  ⊢ fM0 i j = …
  · simp only [fM0, h, if_true, skip]; simp only [sum_range, VF_w, mo1_eq, mo2_eq, Fin.sum_univ_three]; ring
  --> i j : ℕ;  h : ¬j ≤ i  ⊢ fM0 j i = …
  · have c (V k g) : wp V (VF (i/NB) (i%NB) k) g = wp V g (VF (i/NB) (i%NB) k) := by simp only [wp, mul_comm]
    simp only [fM0, (not_le.1 h).le, if_true, skip, c]; simp only [sum_range, VF_w, mo1_eq, mo2_eq, Fin.sum_univ_three]; ring
lemma curl {e} (t : Trial e) (c) : ∑ k, ip (fv kin c k) (pd (unit k) e) = TT (cv c) e := by
  have r (k) : Rapid (pd (unit k) e) := by fun_prop
  unfold fv
  --> ⊢ ∑ k, ip (lc (range (4 * NB)) c fun i => VF (kin i) (i % NB) k) (pd (unit k) e) = TT (cv c) e
  rw [sum_congr rfl fun k _ => ipB.l (fun i => VF_r (kin i) (i%NB) k) (r k), sum_comm, cv, TT_l ch_t ch_d t, ← sum_cut (show NB ≤ 4*NB by omega)]
  --> ⊢ ∑ y ∈ range (4 * NB), ∑ x, c y * ip (VF (kin y) (y % NB) x) (pd (unit x) e) = ∑ i ∈ range (4 * NB), (if i < NB then c i else 0) * TT (ch i) e
  refine sum_congr rfl fun i _ => ?_
  --> i : ℕ;  x✝ : i ∈ range (4 * NB)
  --> ⊢ ∑ x, c i * ip (VF (kin i) (i % NB) x) (pd (unit x) e) = (if i < NB then c i else 0) * TT (ch i) e
  unfold VF; simp only [← mul_sum, ipB.mul, kin]; split_ifs with h
  --> h : i < NB
  --> ⊢ c i * ∑ x, sgn 0 ↑x * ip (DD (der 0 ↑x) (ch (i % NB))) (pd (unit x) e) = c i * TT (ch i) e
  · simp [sgn, der, DD_f, Nat.mod_eq_of_lt h, TT]
  --> h : ¬i < NB
  --> ⊢ c i * ∑ x, sgn ((i - NB) / NB + 4) ↑x * ip (DD (der ((i - NB) / NB + 4) ↑x) (ch (i % NB))) (pd (unit x) e) = 0 * TT (ch i) e
  have T (k) : Tempered (pd (unit k) (ch (i%NB))) := by
    have := (ch_t (i%NB)).tempered
    --> this : Tempered (ch (i % NB))
    rw [show pd (unit k) (ch (i%NB)) = _ from funext (gs_pd k)]; /-> ⊢ Tempered fun x => 2 * ex (NJ + i % NB + 1) * (ce (NJ + i % NB + 1) ↑k - x.ofLp k) * gs (ex (NJ + i % NB + 1)) (ce (NJ + i % NB + 1)) x -/ exact Tempered.mul (by fun_prop) this
  have S (k l : Fin 3) : ip (DD k (ch (i%NB))) (pd (unit l) e) = ip (DD l (ch (i%NB))) (pd (unit k) e) := by
    simp only [DD_f, ip, by_parts (T _) t]; congr 2; ext x; congr 1; /-> x : Space  ⊢ pd (unit l) (pd (unit k) (ch (i % NB))) x = pd (unit k) (pd (unit l) (ch (i % NB))) x -/ exact pd_comm (gs_d _ _) _
  have a := S 0 1; have b := S 0 2; have d := S 1 2
  --> a : ip (DD (↑0) (ch (i % NB))) (pd (unit 1) e) = ip (DD (↑1) (ch (i % NB))) (pd (unit 0) e)
  --> b : ip (DD (↑0) (ch (i % NB))) (pd (unit 2) e) = ip (DD (↑2) (ch (i % NB))) (pd (unit 0) e)
  --> d : ip (DD (↑1) (ch (i % NB))) (pd (unit 2) e) = ip (DD (↑2) (ch (i % NB))) (pd (unit 1) e)
  generalize (i-NB)/NB = s
  --> s : ℕ
  --> ⊢ c i * ∑ x, sgn (s + 4) ↑x * ip (DD (der (s + 4) ↑x) (ch (i % NB))) (pd (unit x) e) = 0 * TT (ch i) e
  have : (s+4)%3 = 0 ∧ (s+4+1)%3 = 1 ∨ (s+4)%3 = 1 ∧ (s+4+1)%3 = 2 ∨ (s+4)%3 = 2 ∧ (s+4+1)%3 = 0 := by omega
  simp at a b d
  --> a : ip (DD 0 (ch (i % NB))) (pd (unit 1) e) = ip (DD 1 (ch (i % NB))) (pd (unit 0) e)
  --> b : ip (DD 0 (ch (i % NB))) (pd (unit 2) e) = ip (DD 2 (ch (i % NB))) (pd (unit 0) e)
  --> d : ip (DD 1 (ch (i % NB))) (pd (unit 2) e) = ip (DD 2 (ch (i % NB))) (pd (unit 1) e)
  rcases this with h | h | h <;> simp [Fin.sum_univ_three, sgn, der, h.1, h.2, a, b, d]
lemma fld {e} (t : Trial e) (p : 0 < par 4) (f x : ℕ → ℝ) :
    ∑ k, wp (Wt 3) (fun y => fv (·/NB) f k y+pd (unit k) e y) (fun y => fv (·/NB) f k y+pd (unit k) e y) ≤
    ∑ k, wp (Wt 3) (pd (unit k) e) (pd (unit k) e)+par 4*TT e e+2*TT (cv x) e+BF (4*NB) fM f f+
    1/par 4*∑ a ∈ range (4*NB), x a*(∑ b ∈ range (4*NB), fH a b*x b-2*∑ b ∈ range (4*NB), fK a b*f b) := by
  have r (k) : Rapid (pd (unit k) e) := by fun_prop
  have a : BF (4*NB) fH x x = ∑ k, ip (fv kin x k) (fv kin x k) := by
    rw [← wp1, fv_w (.const _)]; congr 1; ext i j; /-> i j : ℕ  ⊢ fH i j = ∑ k, wp (fun x => 1) (VF (kin i) (i % NB) k) (VF (kin j) (j % NB) k) -/ simp only [fH, sum_range, VF_w, mo_eq, ga0, mul_one, ch]
  have b : BF (4*NB) fK x f = ∑ k, wp (Wt 3) (fv kin x k) (fv (·/NB) f k) := by
    rw [fv_w (Wt_w 3)]; congr 1; ext i j; /-> i j : ℕ  ⊢ fK i j = ∑ k, wp (Wt 3) (VF (kin i) (i % NB) k) (VF (j / NB) (j % NB) k) -/ simp only [fK, skip, sum_range, VF_w, mo1_eq]
  unfold BF at a b
  --> a : ∑ i ∈ range (4 * NB), x i * ∑ j ∈ range (4 * NB), fH i j * x j = ∑ k, ip (fv kin x k) (fv kin x k)
  --> b : ∑ i ∈ range (4 * NB), x i * ∑ j ∈ range (4 * NB), fK i j * f j = …
  simp only [mul_sub, sum_sub_distrib, mul_left_comm (x _) 2, ← mul_sum, a, b]
  --> ⊢ … ≤ … + (1 / par 4 * ∑ k, ip (fv kin x k) (fv kin x k) - 1 / par 4 * (2 * ∑ k, wp (Wt 3) (fv kin x k) (fv (fun x => x / NB) f k)))
  rw [fM_eq, BF_add, BF_mul, ← fv_w (Wt_w 3) (·/NB) (·/NB), ← fv_w ((Wt_s 3).mul (Wt_s 3)).weight (·/NB) (·/NB), ← curl t]
  --> ⊢ … ≤ … + 2 * ∑ k, ip (fv kin x k) (pd (unit k) e) + (∑ k, wp (Wt 3) (fv (fun x => x / NB) f k) (fv (fun x => x / NB) f k) + 1 / par 4 * ∑ k, wp (fun x => Wt 3 x * Wt 3 x) (fv (fun x => x / NB) f k) (fv (fun x => x / NB) f k)) + …
  have R (k) : Rapid fun y => Wt 3 y*fv (·/NB) f k y := by fun_prop
  have c (k) := ipB.cs ip0 ((R k).sub (fv_r kin x k)) (r k) p
  --> c : ∀ (k : Fin 3), 2 * ip (fun x_1 => Wt 3 x_1 * fv (fun x => x / NB) f k x_1 - fv kin x k x_1) (pd (unit k) e) ≤ par 4 * ip (pd (unit k) e) (pd (unit k) e) + (ip (fun x_1 => Wt 3 x_1 * fv (fun x => x / NB) f k x_1 - fv kin x k x_1) fun x_1 => Wt 3 x_1 * fv (fun x => x / NB) f k x_1 - fv kin x k x_1) / par 4
  have d (g : Fn) : ip (fun y => Wt 3 y*g y) (fun y => Wt 3 y*g y) = wp (fun y => Wt 3 y*Wt 3 y) g g := by unfold ip wp; congr 1; ext; /-> x✝ : Space  ⊢ (fun y => Wt 3 y * g y) x✝ * (fun y => Wt 3 y * g y) x✝ = (fun y => Wt 3 y * Wt 3 y) x✝ * (g x✝ * g x✝) -/ ring
  simp only [ipB.sqs (R _) (fv_r ..), ipB.sub (R _) (fv_r ..) (r _), d] at c
  --> c : ∀ (k : Fin 3), 2 * (ip (fun y => Wt 3 y * fv (fun x => x / NB) f k y) (pd (unit k) e) - ip (fv kin x k) (pd (unit k) e)) ≤ … + (wp (fun y => Wt 3 y * Wt 3 y) (fv (fun x => x / NB) f k) (fv (fun x => x / NB) f k) - 2 * ip (fun y => Wt 3 y * fv (fun x => x / NB) f k y) (fv kin x k) + ip (fv kin x k) (fv kin x k)) / par 4
  simp only [← wpip, (wpB (Wt_w 3)).comm (fv_r (·/NB) f _) (fv_r kin x _)] at c
  --> c : ∀ (k : Fin 3), 2 * (wp (Wt 3) (fv (fun x => x / NB) f k) (pd (unit k) e) - ip (fv kin x k) (pd (unit k) e)) ≤ … + (… - 2 * wp (Wt 3) (fv kin x k) (fv (fun x => x / NB) f k) + ip (fv kin x k) (fv kin x k)) / par 4
  simp only [(wpB (Wt_w 3)).sqa (fv_r ..) (r _), TT, Fin.sum_univ_three]
  linear_combination c 0+c 1+c 2
def rho (i : ℕ) : Fn := fun x => Wt (ws i) x*ch (wa i) x
lemma rho_r (i) : Rapid (rho i) := by unfold rho; /-> ⊢ Rapid fun x => Wt (ws i) x * ch (wa i) x -/ fun_prop
lemma rC_eq (i j) : rC i j = CC (rho i) (rho j) := by
  have e (i) : rho i = lc (range NM) (co (ws i)) fun m x => ga (NJ+wa i+1) x*ga m x := by
    ext x; simp only [rho, Wt, lc, sum_mul, ch]; congr! 1; /-> x : Space;  a✝ : x✝ ∈ range NM  ⊢ co (ws i) x✝ * ga x✝ x * ga (NJ + wa i + 1) x = co (ws i) x✝ * (ga (NJ + wa i + 1) x * ga x✝ x) -/ ring
  have k (i j) (h : j ≤ i) : rC0 i j = CC (rho i) (rho j) := by
    rw [e, e, CCB.lr (fun _ => (ga_r _).mul_slow (ga_s _)) (fun _ => (ga_r _).mul_slow (ga_s _))]; /-> ⊢ rC0 i j = ∑ i_1 ∈ range NM, co (ws i) i_1 * ∑ j_1 ∈ range NM, (CC (fun x => ga (NJ + wa i + 1) x * ga i_1 x) fun x => ga (NJ + wa j + 1) x * ga j_1 x) * co (ws j) j_1 -/ simp only [rC0, h, if_true, skip, er_eq, mul_comm (CC _ _)]
  unfold rC; split_ifs with h; exact k _ _ h; /-> h : ¬j ≤ i  ⊢ rC0 j i = CC (rho i) (rho j) -/ rw [k _ _ (by omega), CCB.comm (rho_r _) (rho_r _)]
lemma sum_dm (n K) (f : ℕ → ℕ → ℝ) : ∑ i ∈ range (K*n), f (i/n) (i%n) = ∑ s ∈ range K, ∑ a ∈ range n, f s a := by
  induction K with
  | zero => simp
  | succ K ih =>
    rw [Nat.succ_mul, sum_range_add, ih, sum_range_succ]; congr 1; refine sum_congr rfl fun a h => ?_
    have h := mem_range.1 h
    rw [mul_comm, Nat.mul_add_div (by omega), Nat.mul_add_mod, Nat.div_eq_of_lt h, Nat.mod_eq_of_lt h]; rfl
def mv (M : ℕ → ℕ → ℝ) (β : ℕ → ℝ) (a : ℕ) := ∑ b ∈ range NB, M a b*β b
def el (u : Fn) (a : ℕ) := ip (ch a) u
lemma step (GG : Grid.Facts) (H : Res.Facts) (K : Step.Facts) {u} (t : Trial u) (d : Differentiable ℝ u) (β) :
    wp (Wt 1) u u-wp (Wt 2) u u+wp (Wt 4) u u+
    ∑ k : Fin 3, wp (Wt 3) (fun x => pd (unit k) (fun x => u x-cv (mv mG0 β) x) x+cv (mv (mP k) β) x) (fun x => pd (unit k) (fun x => u x-cv (mv mG0 β) x) x+cv (mv (mP k) β) x)+
    wp (Wt 2) (fun x => u x-cv (mv mG0 β) x) (fun x => u x-cv (mv mG0 β) x)+
    par 5*(TT u u-2*TT (cv (mv mG1 β)) u+TT (cv (mv mG1 β)) (cv (mv mG1 β)))+2*ip (cv (mv mD β)) u+BF NB mB (el u) β-BF NB mB (el u) (el u) ≤ par 8*TT u u+BF NB mC β β := by
  obtain ⟨z, e, O, hu, hβ⟩ := proj H t d β
  --> z : ℕ → ℝ;  e : Space → ℝ;  O : Orth e;  hu : u = fun x => cv z x + e x;  hβ : β = fun i => z (NB + i)
  have re := O.t.rapid
  --> re : Rapid e
  have sb (M : ℕ → ℕ → ℝ) (a) : dt (NB+NB) z (fun i => if i < NB then 0 else M a (i-NB)) = mv M β a := by
    rw [dt, sum_range_add]; /-> ⊢ ∑ x ∈ range NB, (if x < NB then 0 else M a (x - NB)) * z x + ∑ x ∈ range NB, (if NB + x < NB then 0 else M a (NB + x - NB)) * z (NB + x) = mv M β a -/ simp [sum_range, mv, hβ]
  have sa (a) (h : a < NB) : dt (NB+NB) z (La · a) = z a := by simp [dt, La, show a < NB+NB by omega]
  have sa' (y : ℕ → ℝ) : ∑ a ∈ range NB, dt (NB+NB) z (La · a)*y a = ∑ a ∈ range NB, z a*y a := sum_congr rfl fun a h => by rw [sa a (mem_range.1 h)]
  have sp : ∀ a, dt (NB+NB) z (Lo · a) = _ := sb mG0
  --> sp : ∀ (a : ℕ), (dt (NB + NB) z fun x => Lo x a) = mv mG0 β a
  have sq : ∀ a, dt (NB+NB) z (Lq · a) = _ := sb mG1
  --> sq : ∀ (a : ℕ), (dt (NB + NB) z fun x => Lq x a) = mv mG1 β a
  have sD : ∀ a, dt (NB+NB) z (LD · a) = _ := sb mD
  --> sD : ∀ (a : ℕ), (dt (NB + NB) z fun x => LD x a) = mv mD β a
  have sB : ∀ a, dt (NB+NB) z (LB · a) = _ := sb mB
  --> sB : ∀ (a : ℕ), (dt (NB + NB) z fun x => LB x a) = mv mB β a
  have sl (a) : dt (NB+NB) z (Ll · a) = el (cv z) a := by
    simp only [dt, Ll, sum_cut (Nat.le_add_left NB NB), el, cv, ipB.r ch_r (ch_r _), mS_eq]
  have bl : BF (NB+NB) blk z z = BF NB (fun i j => (par 8-par 5)*mT i j-mV 1 i j-5/4*mV 4 i j) z z+BF NB mC β β := by
    simp only [BF, sum_range_add]; /-> ⊢ ∑ x ∈ range NB, z x * (∑ j ∈ range NB, blk x j * z j + ∑ x_1 ∈ range NB, blk x (NB + x_1) * z (NB + x_1)) + ∑ x ∈ range NB, z (NB + x) * (∑ j ∈ range NB, blk (NB + x) j * z j + ∑ x_1 ∈ range NB, blk (NB + x) (NB + x_1) * z (NB + x_1)) = ∑ x ∈ range NB, z x * ∑ x_1 ∈ range NB, ((par 8 - par 5) * mT x x_1 - mV 1 x x_1 - 5 / 4 * mV 4 x x_1) * z x_1 + ∑ i ∈ range NB, β i * ∑ j ∈ range NB, mC i j * β j -/ simp [sum_range, blk, hβ]
  let f (a) := dt (NB+NB) z (Lf · a)
  let X (a) := dt (NB+NB) z (Lx · a)
  let b := mv (fun a b => mB a b+mB b a) (el (cv z))
  have sbb (a) : dt (NB+NB) z (Lb · a) = b a := by simp only [Lb, dt_sum, dt_mul, sl, b, mv]
  let ρ := lc (range ND) (fun a => dt (NB+NB) z (Lr · a)) rho
  have rρ : Rapid ρ := lc_r rho_r
  have r0 (a) (h : a < NB) : rho a = ch a := by ext x; /-> x : Space  ⊢ rho a x = ch a x -/ simp [rho, ws, wa, h, Wt, lc, co, K.1.1, ga0]
  have sc (a) : dt (NB+NB) z (Lc · a) = CC (rho a) ρ := by simp only [Lc, dt_sum, dt_mul, ρ, CCB.r rho_r (rho_r _), rC_eq]
  have sv (a) : dt (NB+NB) z (Lv · a) = bv ρ a := by
    simp only [Lv, dt_ite, sc, bv, dt_sum, dt_mul]; split_ifs with h; /-> h : a < NB  ⊢ CC (rho a) ρ = CC (ch a) ρ -/ rw [r0 a h]
    --> h : ¬a < NB
    --> ⊢ (∑ x ∈ range ND, mV (ws x) (wa x) (a - NB) * dt (NB + NB) z fun i => Lr i x) = ip (ch (a - NB)) ρ
    rw [ipB.r rho_r (ch_r _)]; simp only [mV_eq, wpip, ipc (ch _)]; /-> ⊢ (∑ x ∈ range ND, ip (fun x_1 => Wt (ws x) x_1 * ch (wa x) x_1) (ch (a - NB)) * dt (NB + NB) z fun i => Lr i x) = ∑ x ∈ range ND, ip (rho x) (ch (a - NB)) * dt (NB + NB) z fun x_1 => Lr x_1 x -/ rfl
  have P := BF_p K.2.1 z
  simp only [BF_add, BF_sub, BF_mul, BF_s, bl, L1, L2, Lm, Ly, Lk, Lw, dt_sub, dt_sum, dt_mul, sp, sq, sD, sB, sl, sbb, sc, sv, sa'] at P
  have e1 (x y) : ∑ a ∈ range NB, x a*∑ b ∈ range NB, mV 2 a b*y b = wp (Wt 2) (cv x) (cv y) := (wp_cv ..).symm
  have e2 (x y) : ∑ a ∈ range NB, x a*∑ b ∈ range NB, mT a b*y b = TT (cv x) (cv y) := TT_cv.symm
  have e3 (c) {g} (r : Rapid g) : ∑ a ∈ range NB, el g a*c a = ip (cv c) g := by simp only [cv, ipB.l ch_r r, el, mul_comm]
  have e4 : ∑ a ∈ range ND, dt (NB+NB) z (Lr · a)*CC (rho a) ρ = CC ρ ρ := (CCB.l rho_r rρ).symm
  simp only [e1, e2, e4, ← TT_cv, ← wp_cv, mul_sub (el _ _), sum_sub_distrib, mul_left_comm (el _ _), ← mul_sum, e3 _ (cv_r z)] at P
  have R := resid O rρ 0 (parp H 0) (parp H 1) fun a => dt (NB+NB) z (Lu · a)
  --> R : 2 * ip ρ e ≤ par (2 * 0) * TT e e + par (2 * 0 + 1) * ip e e + (CC ρ ρ + ∑ i ∈ range (NB + NB), (dt (NB + NB) z fun x => Lu x i) * ((∑ k ∈ range (NB + NB), mH 0 i k * dt (NB + NB) z fun x => Lu x k) - 2 * bv ρ i)) / par (2 * 0)
  have F := fld O.t (parp H 4) f X
  --> F : (∑ k, wp (Wt 3) (fun y => fv (fun x => x / NB) f k y + pd (unit k) e y) fun y => fv (fun x => x / NB) f k y + pd (unit k) e y) ≤ ∑ k, wp (Wt 3) (pd (unit k) e) (pd (unit k) e) + par 4 * TT e e + 2 * TT (cv X) e + BF (4 * NB) fM f f + 1 / par 4 * ∑ a ∈ range (4 * NB), X a * (∑ b ∈ range (4 * NB), fH a b * X b - 2 * ∑ b ∈ range (4 * NB), fK a b * f b)
  have hρ : ip ρ e = ip (cv (mv mD β)) e+1/2*(ip (cv (mv mB β)) e-ip (cv b) e+par 5*ip (cv (mv mG1 β)) e+(par 8-par 5)*ip (cv z) e-ip (cv X) e)+wp (Wt 1) (cv z) e+ -wp (Wt 2) (cv (mv mG0 β)) e := by
    rw [ipB.l rho_r re, ND, sum_range_add, sum_range_add]
    --> ⊢ ∑ x ∈ range NB, (dt (NB + NB) z fun x_1 => Lr x_1 x) * ip (rho x) e + ∑ x ∈ range NB, (dt (NB + NB) z fun x_1 => Lr x_1 (NB + x)) * ip (rho (NB + x)) e + ∑ x ∈ range NC, (dt (NB + NB) z fun x_1 => Lr x_1 (NB + NB + x)) * ip (rho (NB + NB + x)) e = …
    simp only [Lr, dt_ite, dt_add, dt_mul, dt_sub, sp, sq, sD, sB, sbb, cv, ipB.l ch_r re, (wpB (Wt_w _)).l ch_r re]
    refine congrArg₂ _ (congrArg₂ _ ?_ ?_) ?_
    · simp only [mul_sum, ← sum_sub_distrib, ← sum_add_distrib]; refine sum_congr rfl fun a h => ?_
      --> a : ℕ;  h : a ∈ range NB  ⊢ (long)
      have h := mem_range.1 h; rw [if_pos h, sa a h, r0 a h]; /-> h : a < NB  ⊢ (mv mD β a + 1 / 2 * (mv mB β a - b a + par 5 * mv mG1 β a + (par 8 - par 5) * z a - dt (NB + NB) z fun i => Lx i a)) * ip (ch a) e = mv mD β a * ip (ch a) e + 1 / 2 * (mv mB β a * ip (ch a) e - b a * ip (ch a) e + par 5 * (mv mG1 β a * ip (ch a) e) + (par 8 - par 5) * (z a * ip (ch a) e) - X a * ip (ch a) e) -/ ring
    --> ⊢ ∑ x ∈ range NB, (if NB + x < NB then mv mD β (NB + x) + 1 / 2 * ((mv mB β (NB + x) - b (NB + x) + par 5 * mv mG1 β (NB + x) + (par 8 - par 5) * dt (NB + NB) z fun i => La i (NB + x)) - dt (NB + NB) z fun i => Lx i (NB + x)) else if NB + x < NB + NB then dt (NB + NB) z fun i => La i (NB + x - NB) else -1 * mv mG0 β (NB + x - (NB + NB))) * ip (rho (NB + x)) e = ∑ i ∈ range NB, z i * wp (Wt 1) (ch i) e
    · refine sum_congr rfl fun a h => ?_
      --> a : ℕ;  h : a ∈ range NB
      --> ⊢ (if NB + a < NB then mv mD β (NB + a) + 1 / 2 * ((mv mB β (NB + a) - b (NB + a) + par 5 * mv mG1 β (NB + a) + (par 8 - par 5) * dt (NB + NB) z fun i => La i (NB + a)) - dt (NB + NB) z fun i => Lx i (NB + a)) else if NB + a < NB + NB then dt (NB + NB) z fun i => La i (NB + a - NB) else -1 * mv mG0 β (NB + a - (NB + NB))) * ip (rho (NB + a)) e = z a * wp (Wt 1) (ch a) e
      have h := mem_range.1 h; unfold rho; /-> h : a < NB  ⊢ … * ip (fun x => Wt (ws (NB + a)) x * ch (wa (NB + a)) x) e = z a * wp (Wt 1) (ch a) e -/ simp [ws, wa, h, sa a h, wpip]
    · rw [← sum_subset (range_mono H.1.2.2.1) (fun a _ h => by simp [mv, mG0, mem_range.not.1 h]), ← sum_neg_distrib]
      refine sum_congr rfl fun a _ => ?_
      --> a : ℕ;  x✝ : a ∈ range NC  ⊢ (long)
      unfold rho; simp [ws, wa, show ¬NB+NB+a < NB by omega, wpip]
  have pu (v) : pd v u = fun x => pd v (cv z) x+pd v e x := by ext x; /-> x : Space  ⊢ pd v u x = pd v (cv z) x + pd v e x -/ rw [hu, pd_add (cv_d _ x) (O.d x)]
  have hf (k : Fin 3) (x) : pd (unit k) (fun x => u x-cv (mv mG0 β) x) x+cv (mv (mP k) β) x = fv (·/NB) f k x+pd (unit k) e x := by
    rw [pd_sub (d x) (cv_d _ x), pu]; simp only [cv, pd_lc ch_d, fv]
    --> ⊢ lc (range NB) z (fun i => pd (unit k) (ch i)) x + pd (unit k) e x - lc (range NB) (mv mG0 β) (fun i => pd (unit k) (ch i)) x + lc (range NB) (mv (mP ↑k) β) ch x = lc (range (4 * NB)) f (fun i => VF (i / NB) (i % NB) k) x + pd (unit k) e x
    simp only [lc, f, Lf, dt_ite, dt_sub, sp, sb]
    --> ⊢ ∑ x_1 ∈ range NB, z x_1 * pd (unit k) (ch x_1) x + pd (unit k) e x - ∑ x_1 ∈ range NB, mv mG0 β x_1 * pd (unit k) (ch x_1) x + ∑ i ∈ range NB, mv (mP ↑k) β i * ch i x = ∑ x_1 ∈ range (4 * NB), (if x_1 / NB = 0 then (dt (NB + NB) z fun i => La i (x_1 % NB)) - mv mG0 β (x_1 % NB) else mv (mP (x_1 / NB - 1)) β (x_1 % NB)) * VF (x_1 / NB) (x_1 % NB) k x + pd (unit k) e x
    rw [sum_dm NB 4 fun s a => (if s = 0 then dt (NB+NB) z (La · a)-mv mG0 β a else mv (mP (s-1)) β a)*VF s a k x]
    --> ⊢ … = ∑ s ∈ range 4, ∑ a ∈ range NB, (if s = 0 then (dt (NB + NB) z fun x => La x a) - mv mG0 β a else mv (mP (s - 1)) β a) * VF s a k x + pd (unit k) e x
    fin_cases k <;> simp [sum_range_succ, VF, sgn, der, DD, sub_mul, sa'] <;> ring
  have hB : BF NB mB (el u) β = ip (cv (mv mB β)) u := e3 _ t.rapid
  have tr (x y) : BF NB (fun a b => mB b a) x y = BF NB mB y x := by simp only [BF, mul_sum]; rw [sum_comm]; congr! 2; /-> x✝¹ : ℕ;  a✝¹ : x✝¹ ∈ range NB;  x✝ : ℕ;  a✝ : x✝ ∈ range NB  ⊢ x x✝ * (mB x✝¹ x✝ * y x✝¹) = y x✝¹ * (mB x✝¹ x✝ * x x✝) -/ ring
  have hb {g} (r : Rapid g) : ip (cv b) g = BF NB mB (el g) (el (cv z))+BF NB mB (el (cv z)) (el g) := by
    rw [← tr (el g) (el (cv z)), ← BF_add, ← e3 _ r]; /-> ⊢ ∑ a ∈ range NB, el g a * b a = BF NB (fun i j => mB i j + mB j i) (el g) (el (cv z)) -/ rfl
  have iu {g} (r : Rapid g) : ip g u = ip g (cv z)+ip g e := by simp only [ipc g]; /-> ⊢ ip u g = ip (cv z) g + ip e g -/ rw [hu, ipB.add (cv_r _) re r]
  have hl : BF NB mB (el u) (el u) = ip (cv b) (cv z)/2+ip (cv b) e+BF NB mB (el e) (el e) := by
    rw [hb re, hb (cv_r _)]; simp only [BF, el, iu (ch_r _), mul_add, add_mul, sum_add_distrib]; ring
  have tu {g} (r : Trial g) : TT g u = TT g (cv z)+TT g e := by
    simp only [TTc g]; simp only [TT, pu, ← sum_add_distrib]; have := O.t
    --> this : Trial e
    --> ⊢ ∑ x, ip (fun x_1 => pd (unit x) (cv z) x_1 + pd (unit x) e x_1) (pd (unit x) g) = ∑ x, (ip (pd (unit x) (cv z)) (pd (unit x) g) + ip (pd (unit x) e) (pd (unit x) g))
    exact sum_congr rfl fun k _ => ipB.add (by fun_prop) (by fun_prop) (by fun_prop)
  have wu (s) : wp (Wt s) u u = wp (Wt s) (cv z) (cv z)+2*wp (Wt s) (cv z) e+wp (Wt s) e e := by rw [hu, (wpB (Wt_w s)).sqa (cv_r _) re]
  have w2 (c) : wp (Wt 2) u (cv c) = wp (Wt 2) (cv z) (cv c)+wp (Wt 2) (cv c) e := by rw [hu, (wpB (Wt_w 2)).add (cv_r _) re (cv_r _), (wpB (Wt_w 2)).comm re (cv_r _)]
  have C := (wpB (Wt_w 4)).cs (wp0 fun x => sum_nonneg fun m h => mul_nonneg (H.1.2.2.2.2.2 m (mem_range.1 h)) (exp_pos _).le) (cv_r z) re four_pos
  --> C : 2 * wp (Wt 4) (cv z) e ≤ 4 * wp (Wt 4) e e + wp (Wt 4) (cv z) (cv z) / 4
  have uu : TT u u = TT (cv z) (cv z)+2*TT (cv z) e+TT e e := by simpa [hu] using TT_sq (cv_t z) O.t (cv_d z) O.d 1
  simp only [hf, hB, hl, (wpB (Wt_w 2)).sqs t.rapid (cv_r _), wu, w2, uu, tu (cv_t _), iu (cv_r _), O.o]
  rw [O.o, BF] at F; simp only [Nat.reduceMul, Nat.reduceAdd, hρ] at R
  --> F : … ≤ … + 2 * (-ip (cv X) e / 2) + ∑ i ∈ range (4 * NB), f i * ∑ j ∈ range (4 * NB), fM i j * f j + …
  --> R : 2 * (ip (cv (mv mD β)) e + 1 / 2 * (ip (cv (mv mB β)) e - ip (cv b) e + par 5 * ip (cv (mv mG1 β)) e + (par 8 - par 5) * ip (cv z) e - ip (cv X) e) + wp (Wt 1) (cv z) e + -wp (Wt 2) (cv (mv mG0 β)) e) ≤ par 0 * TT e e + par 1 * ip e e + … / par 0
  --> ⊢ (long)
  have Q : 0 ≤ BF NB mB (el e) (el e) := BF_p K.1.2.2 _
  simp only [f, X] at F R ⊢
  --> R : 2 * (ip (cv (mv mD β)) e + 1 / 2 * (… - ip (cv fun a => dt (NB + NB) z fun x => Lx x a) e) + wp (Wt 1) (cv z) e + -wp (Wt 2) (cv (mv mG0 β)) e) ≤ …
  --> ⊢ (long)
  linear_combination 2*par 5*TTc (cv z) (cv (mv mG1 β))+P+R+F+C+frames H GG O+Q+mul_le_mul_of_nonneg_right K.1.2.1 (TT0 e)
end Mu
end
end

-- Module Low
def Low.Facts : Prop :=
  (((0 : ℕ) < Numerics.«NR») ∧ (((Numerics.«rm» (0 : ℕ)) = (0 : ℝ)) ∧ (((Numerics.«rm» Numerics.«NR») = (0 : ℝ)) ∧ ((∀ «s» : ℕ, «s» < (7 : ℕ) → ((0 : ℝ) < (Numerics.«r2» «s»))) ∧ ((((Numerics.«par» (8 : ℕ)) + ((8 : ℝ) * (∑ «s» ∈ Finset.range (6 : ℕ), ((Numerics.«nz» «s») * … (the rest restates the numerics in Lean)
section
noncomputable section
namespace Mu
open QM Real Finset Numerics
def WX (y : Space) : Fn := lc (range NX) xw fun t x => exp (-|xe t| *‖x-y‖^2)
@[fun_prop] lemma WX_s (y) : Slow (WX y) := lc_s fun _ => gs_s (abs_nonneg _) y
def so (s : ℕ) : Fn := fun x => softCoulomb (3/8) ‖x-RN s‖
@[fun_prop] lemma so_w (s) : Weight (so s) := by
  apply Slow.weight; apply Slow.of_bounded (C := 2*(3/8)/√π)
  --> ⊢ Measurable (so s)
  · apply Continuous.measurable; unfold so softCoulomb; /-> ⊢ Continuous fun x => 2 / √π * ∫ (t : ℝ) in 0..3 / 8, rexp (-t ^ 2 * ‖x - RN s‖ ^ 2) -/ fun_prop
  --> ⊢ ∀ (x : Space), |so s x| ≤ 2 * (3 / 8) / √π
  · exact fun _ => abs_softCoulomb_le (by norm_num) _
def be (y : Space) (a : ℕ) := ch a y
def kn (M : ℕ → ℕ → ℝ) (y : Space) := cv (mv M (be y))
@[fun_prop] lemma kn_t (M y) : Trial (kn M y) := cv_t _
lemma kn_s {M} (h : ∀ a b, M a b = M b a) (x y) : kn M x y = kn M y x := by
  simp only [kn, cv, lc, mv, be, sum_mul]; rw [sum_comm]; congr! 2; rw [h]; /-> x✝¹ : ℕ;  a✝¹ : x✝¹ ∈ range NB;  x✝ : ℕ;  a✝ : x✝ ∈ range NB  ⊢ M x✝¹ x✝ * ch x✝¹ x * ch x✝ y = M x✝¹ x✝ * ch x✝ y * ch x✝¹ x -/ ring
def Ry (y : Space) : Fn := fun x => WX y x*kn mG0 y x-kn mD y x
lemma Ry_r (y) : Rapid (Ry y) := by unfold Ry kn; /-> ⊢ Rapid fun x => WX y x * cv (mv mG0 (be y)) x - cv (mv mD (be y)) x -/ fun_prop
def rs (y : Space) := BF NB mC (be y) (be y)+2*(wp (WX y) (kn mG0 y) (kn mG1 y)-ip (kn mD y) (kn mG1 y))+1/par 5*CC (Ry y) (Ry y)-wp (WX y) (kn mG0 y) (kn mG0 y)
lemma kn_c (h : NC ≤ NB) (M : ℕ → ℕ → ℝ) (z : ∀ a b, ¬(a < NC ∧ b < NC) → M a b = 0) (y) : kn M y = lc (range NC) (fun a => ∑ b ∈ range NC, M a b*ch b y) ch := by
  ext x; simp only [kn, cv, lc, mv, be]
  --> x : Space
  --> ⊢ ∑ i ∈ range NB, (∑ b ∈ range NB, M i b * ch b y) * ch i x = ∑ x_1 ∈ range NC, (∑ b ∈ range NC, M x_1 b * ch b y) * ch x_1 x
  rw [← sum_subset (range_mono h) fun a _ k => by simp [z a _ fun h => k (mem_range.2 h.1)]]
  --> ⊢ ∑ x_1 ∈ range NC, (∑ b ∈ range NB, M x_1 b * ch b y) * ch x_1 x = …
  congr! 2 with a; /-> a : ℕ;  a✝ : a ∈ range NC  ⊢ ∑ b ∈ range NB, M a b * ch b y = ∑ b ∈ range NC, M a b * ch b y -/ exact (sum_subset (range_mono h) fun b _ k => by simp [z a b fun h => k (mem_range.2 h.2)]).symm
lemma RW_eq (c d) : RW c d = ∑ a ∈ range NC, ∑ b ∈ range NC, mG0 a b*xi (NJ+a+1) (NJ+b+1) (NJ+c+1) (NJ+d+1) := by
  have s (a b c d) : xi a b c d = xi b a d c := by
    simp only [xi, mul_comm (pk a c), mul_comm (pe a c), add_comm (pe a c), sub_sq_comm (pc a c _)]
  unfold RW; split_ifs with h
  --> h : d ≤ c
  --> ⊢ RW0 c d = ∑ a ∈ range NC, ∑ b ∈ range NC, mG0 a b * xi (NJ + a + 1) (NJ + b + 1) (NJ + c + 1) (NJ + d + 1)
  · simp only [RW0, h, if_true, skip]
  --> h : ¬d ≤ c
  --> ⊢ RW0 d c = ∑ a ∈ range NC, ∑ b ∈ range NC, mG0 a b * xi (NJ + a + 1) (NJ + b + 1) (NJ + c + 1) (NJ + d + 1)
  simp only [RW0, (not_le.1 h).le, if_true, skip]; rw [sum_comm]
  --> ⊢ ∑ y ∈ range NC, ∑ x ∈ range NC, mG0 x y * xi (NJ + x + 1) (NJ + y + 1) (NJ + d + 1) (NJ + c + 1) = …
  exact sum_congr rfl fun a _ => sum_congr rfl fun b _ => congrArg₂ _ (by simp [mG0, and_comm, add_comm]) (s ..)
lemma rs_i (h : NC ≤ NB) : HasI rs rest := by
  have g := kn_c h mG0 fun _ _ k => if_neg k
  --> g : ∀ (y : Space), kn mG0 y = lc (range NC) (fun a => ∑ b ∈ range NC, mG0 a b * ch b y) ch
  have d := kn_c h mD fun _ _ k => if_neg k
  --> d : ∀ (y : Space), kn mD y = lc (range NC) (fun a => ∑ b ∈ range NC, mD a b * ch b y) ch
  have k (M y) : kn M y = lc (range NB) (mv M (be y)) ch := rfl
  have X (a b c d) : HasI (fun y => ch b y*ch d y*wp (WX y) (ch a) (ch c)) (xi (NJ+a+1) (NJ+b+1) (NJ+c+1) (NJ+d+1)) := by
    refine (HasI.sum (range NX) fun t => (gem_i (NJ+a) (NJ+b) (NJ+c+1) (NJ+d+1) (abs_nonneg (xe t))).mul (xw t)).to (fun y => ?_) ?_
    --> y : Space
    --> ⊢ … = ∑ i ∈ range NX, xw i * (ga (NJ + b + 1) y * ga (NJ + d + 1) y * wp (fun x => rexp (-|xe i| * ‖x - y‖ ^ 2)) (ga (NJ + a + 1)) (ga (NJ + c + 1)))
    · rw [WX, wp_lc (fun _ => (gs_s (abs_nonneg _) y).weight) (ch_r _) (ch_r _), mul_sum]; /-> ⊢ ∑ i ∈ range NX, ch b y * ch d y * (xw i * wp … (ch a) (ch c)) = ∑ i ∈ range NX, xw i * (ga (NJ + b + 1) y * ga (NJ + d + 1) y * wp (fun x => rexp (-|xe i| * ‖x - y‖ ^ 2)) (ga (NJ + a + 1)) (ga (NJ + c + 1))) -/ exact sum_congr rfl fun _ _ => mul_left_comm ..
    · simp only [xi]; rw [mul_sum]; exact sum_congr rfl fun _ _ => mul_left_comm ..
  have A (M) : HasI (fun y => wp (WX y) (kn mG0 y) (kn M y)) (∑ a ∈ range NB, ∑ b ∈ range NB, M a b*RW a b) := by
    refine (HasI.sum (range NB) fun c => .sum (range NB) fun d => .mul (.sum (range NC) fun a => .sum (range NC) fun b => (X a b c d).mul (mG0 a b)) (M c d)).to (fun y => ?_) (by simp only [RW_eq])
    --> y : Space
    --> ⊢ wp (WX y) (kn mG0 y) (kn M y) = ∑ i ∈ range NB, ∑ i_1 ∈ range NB, M i i_1 * ∑ i_2 ∈ range NC, ∑ i_3 ∈ range NC, mG0 i_2 i_3 * (ch i_3 y * ch i_1 y * wp (WX y) (ch i_2) (ch i))
    rw [g, k, (wpB (WX_s y).weight).r ch_r (lc_r ch_r)]; congr! 1
    --> x✝ : ℕ;  a✝ : x✝ ∈ range NB
    --> ⊢ wp (WX y) (lc (range NC) (fun a => ∑ b ∈ range NC, mG0 a b * ch b y) ch) (ch x✝) * mv M (be y) x✝ = ∑ i ∈ range NB, M x✝ i * ∑ i_1 ∈ range NC, ∑ i_2 ∈ range NC, mG0 i_1 i_2 * (ch i_2 y * ch i y * wp (WX y) (ch i_1) (ch x✝))
    rw [mv, mul_sum, (wpB (WX_s y).weight).l ch_r (ch_r _)]; simp only [sum_mul, mul_sum, be]; congr! 3; /-> a✝³ : x✝³ ∈ range NB;  a✝² : x✝² ∈ range NB;  a✝¹ : x✝¹ ∈ range NC;  a✝ : x✝ ∈ range NC  ⊢ mG0 x✝¹ x✝ * ch x✝ y * wp (WX y) (ch x✝¹) (ch x✝³) * (M x✝³ x✝² * ch x✝² y) = M x✝³ x✝² * (mG0 x✝¹ x✝ * (ch x✝ y * ch x✝² y * wp (WX y) (ch x✝¹) (ch x✝³))) -/ ring
  refine ((HasI.add ?_ (((A mG1).sub ?_).mul 2)).add (.mul ?_ _)).sub (A mG0)
  --> ⊢ HasI (fun x => BF NB mC (be x) (be x)) (∑ a ∈ range NB, ∑ b ∈ range NB, mC a b * mS a b)
  · refine (HasI.sum (range NB) fun a => .sum (range NB) fun b => (ipI (ch_r a) (ch_r b)).mul (mC a b)).to (fun y => ?_) (by simp only [mS_eq])
    --> y : Space
    --> ⊢ BF NB mC (be y) (be y) = ∑ i ∈ range NB, ∑ i_1 ∈ range NB, mC i i_1 * (ch i y * ch i_1 y)
    simp only [BF, mul_sum, be]; congr! 2; /-> x✝¹ : ℕ;  a✝¹ : x✝¹ ∈ range NB;  x✝ : ℕ;  a✝ : x✝ ∈ range NB  ⊢ ch x✝¹ y * (mC x✝¹ x✝ * ch x✝ y) = mC x✝¹ x✝ * (ch x✝¹ y * ch x✝ y) -/ ring
  --> ⊢ HasI (fun x => ip (kn mD x) (kn mG1 x)) (∑ c ∈ range NB, ∑ d ∈ range NB, mG1 c d * ∑ a ∈ range NC, ∑ b ∈ range NC, mD a b * mS a c * mS b d)
  · refine (HasI.sum (range NB) fun c => .sum (range NB) fun d => .mul (.sum (range NC) fun a => .sum (range NC) fun b => (ipI (ch_r b) (ch_r d)).mul (mD a b*mS a c)) (mG1 c d)).to (fun y => ?_) (by simp only [mS_eq])
    --> y : Space
    --> ⊢ ip (kn mD y) (kn mG1 y) = ∑ i ∈ range NB, ∑ i_1 ∈ range NB, mG1 i i_1 * ∑ i_2 ∈ range NC, ∑ i_3 ∈ range NC, mD i_2 i_3 * mS i_2 i * (ch i_3 y * ch i_1 y)
    rw [d, k, ipB.r ch_r (lc_r ch_r)]; congr! 1
    --> x✝ : ℕ;  a✝ : x✝ ∈ range NB
    --> ⊢ ip (lc (range NC) (fun a => ∑ b ∈ range NC, mD a b * ch b y) ch) (ch x✝) * mv mG1 (be y) x✝ = ∑ i ∈ range NB, mG1 x✝ i * ∑ i_1 ∈ range NC, ∑ i_2 ∈ range NC, mD i_1 i_2 * mS i_1 x✝ * (ch i_2 y * ch i y)
    rw [mv, mul_sum, ipB.l ch_r (ch_r _)]; simp only [sum_mul, mul_sum, be, mS_eq]; congr! 3; /-> a✝³ : x✝³ ∈ range NB;  a✝² : x✝² ∈ range NB;  a✝¹ : x✝¹ ∈ range NC;  a✝ : x✝ ∈ range NC  ⊢ mD x✝¹ x✝ * ch x✝ y * ip (ch x✝¹) (ch x✝³) * (mG1 x✝³ x✝² * ch x✝² y) = mG1 x✝³ x✝² * (mD x✝¹ x✝ * ip (ch x✝¹) (ch x✝³) * (ch x✝ y * ch x✝² y)) -/ ring
  --> ⊢ HasI (fun x => CC (Ry x) (Ry x)) RR
  · simp only [RR, skip]
    --> ⊢ HasI (fun x => CC (Ry x) (Ry x)) (∑ x ∈ range NC, ∑ x_1 ∈ range NC, ∑ x_2 ∈ range (NX + 1), tc x x_1 x_2 * ∑ x_3 ∈ range NC, ∑ x_4 ∈ range NC, ∑ x_5 ∈ range (NX + 1), tc x_3 x_4 x_5 * ee (NJ + x + 1) (NJ + x_1 + 1) (NJ + x_3 + 1) (NJ + x_4 + 1) (te x_2) (te x_5))
    have t0 (t) : 0 ≤ te t := by unfold te; /-> ⊢ 0 ≤ if t = 0 then 0 else |xe (t - 1)| -/ split_ifs <;> simp
    refine (HasI.sum (range NC) fun a => .sum (range NC) fun b => .sum (range (NX+1)) fun t => .mul (.sum (range NC) fun c => .sum (range NC) fun d => .sum (range (NX+1)) fun u => (ee_i (NJ+a) (NJ+b) (NJ+c) (NJ+d+1) (t0 t) (t0 u)).mul (tc c d u)) (tc a b t)).to (fun y => ?_) rfl
    --> y : Space
    --> ⊢ CC (Ry y) (Ry y) = ∑ i ∈ range NC, ∑ i_1 ∈ range NC, ∑ i_2 ∈ range (NX + 1), tc i i_1 i_2 * ∑ i_3 ∈ range NC, ∑ i_4 ∈ range NC, ∑ i_5 ∈ range (NX + 1), tc i_3 i_4 i_5 * (ga (NJ + i_1 + 1) y * ga (NJ + i_4 + 1) y * CC (fun x => ga (NJ + i + 1) x * rexp (-te i_2 * ‖x - y‖ ^ 2)) fun x => ga (NJ + i_3 + 1) x * rexp (-te i_5 * ‖x - y‖ ^ 2))
    have : Ry y = lc (range NC ×ˢ range NC ×ˢ range (NX+1)) (fun p => tc p.1 p.2.1 p.2.2*ch p.2.1 y) fun p x => ch p.1 x*exp (-te p.2.2*‖x-y‖^2) := by
      ext x; simp only [Ry, g, d, lc, sum_product, sum_mul, mul_sum, ← sum_sub_distrib]; congr! 2
      --> x : Space;  x✝¹ : ℕ;  a✝¹ : x✝¹ ∈ range NC;  x✝ : ℕ;  a✝ : x✝ ∈ range NC
      --> ⊢ WX y x * (mG0 x✝¹ x✝ * ch x✝ y * ch x✝¹ x) - mD x✝¹ x✝ * ch x✝ y * ch x✝¹ x = ∑ x_1 ∈ range (NX + 1), tc x✝¹ x✝ x_1 * ch x✝ y * (ch x✝¹ x * rexp (-te x_1 * ‖x - y‖ ^ 2))
      simp only [sum_range_succ', tc, te, Nat.succ_ne_zero, if_true, if_false, Nat.add_sub_cancel, WX, lc, sum_mul]
      --> ⊢ ∑ i ∈ range NX, xw i * rexp (-|xe i| * ‖x - y‖ ^ 2) * (mG0 x✝¹ x✝ * ch x✝ y * ch x✝¹ x) - mD x✝¹ x✝ * ch x✝ y * ch x✝¹ x = ∑ x_1 ∈ range NX, mG0 x✝¹ x✝ * xw x_1 * ch x✝ y * (ch x✝¹ x * rexp (-|xe x_1| * ‖x - y‖ ^ 2)) + -mD x✝¹ x✝ * ch x✝ y * (ch x✝¹ x * rexp (-0 * ‖x - y‖ ^ 2))
      rw [sub_eq_add_neg]; congr 1; (congr! 1; ring); /-> ⊢ -(mD x✝¹ x✝ * ch x✝ y * ch x✝¹ x) = -mD x✝¹ x✝ * ch x✝ y * (ch x✝¹ x * rexp (-0 * ‖x - y‖ ^ 2)) -/ simp
    have r (p : ℕ × ℕ × ℕ) := (ch_r p.1).mul_slow (gs_s (t0 p.2.2) y)
    --> r : ∀ (p : ℕ × ℕ × ℕ), Rapid fun x => ch p.1 x * rexp (-te p.2.2 * ‖x - y‖ ^ 2)
    rw [this, CCB.lr r r]; simp only [sum_product, mul_sum, ch]; congr! 6; ring
def VH : Fn := fun x => lc (range (NM-1)) (fun i => co 5 (i+1)) (fun i => ga (i+1)) x+2*lc (range 6) nz so x
lemma so_l : Weight (lc (range 6) nz so) := by unfold lc; /-> ⊢ Weight fun x => ∑ i ∈ range 6, nz i * so i x -/ fun_prop
lemma VH_w : Weight VH := (lc_r ga_r).weight.add (so_l.const_mul 2)
lemma ga_c {m s} (h : dg m 1 = nx s ∧ dg m 2 = ny s ∧ dg m 3 = 0) : vec (ce m) = RN s := by simp [vec, ce, RN, h.1, h.2.1, h.2.2]
section
variable (H : Res.Facts) (K : Step.Facts) (L : Low.Facts)
include L
lemma hart {ρ} (r : Rapid ρ) : (∫ x, VH x*ρ x)-hT/(32*π)-hL/2-2*π*hC ≤ 8*π*CC ρ ρ := by
  let σ := lc (range 6) q0 fun s => ga (i0 s+1)
  let h := lc (range (NM-1)) (fun i => co 5 (i+1)) (fun i => ga (i+1))
  have r0 (s) := ga_r (i0 s)
  --> r0 : ∀ (s : ℕ), Rapid (ga (i0 s + 1))
  have rσ : Rapid σ := lc_r r0
  have th : Trial h := lc_t ga_t
  have dh : Differentiable ℝ h := lc_d fun _ => ga_d _
  have a : hT = TT h h := by simp only [hT, ki_eq]; /-> ⊢ ∑ x ∈ range (NM - 1), co 5 (x + 1) * ∑ x_1 ∈ range (NM - 1), TT (ga (x + 1)) (ga (x_1 + 1)) * co 5 (x_1 + 1) = TT h h -/ exact (TT_lr ga_t fun _ => ga_d _).symm
  have b : hL = ip σ h := by simp only [hL, ov_eq]; /-> ⊢ ∑ x ∈ range 6, q0 x * ∑ x_1 ∈ range (NM - 1), ip (ga (i0 x + 1)) (ga (x_1 + 1)) * co 5 (x_1 + 1) = ip σ h -/ exact (ipB.lr r0 ga_r).symm
  have c : hC = CC σ σ := by simp only [hC, er0]; /-> ⊢ ∑ x ∈ range 6, q0 x * ∑ x_1 ∈ range 6, CC (ga (i0 x + 1)) (ga (i0 x_1 + 1)) * q0 x_1 = CC σ σ -/ exact (CCB.lr r0 r0).symm
  have d : CC σ ρ = (∫ x, lc (range 6) nz so x*ρ x)/(4*π) := by
    rw [CCB.comm rσ r, CCB.r r0 r]; simp only [lc, sum_mul]; rw [integral_finsetSum _ (by intros; fun_prop), sum_div]
    --> ⊢ ∑ i ∈ range 6, CC ρ (ga (i0 i + 1)) * q0 i = ∑ i ∈ range 6, (∫ (a : Space), nz i * so i a * ρ a) / (4 * π)
    refine sum_congr rfl fun s hs => ?_
    --> s : ℕ;  hs : s ∈ range 6
    --> ⊢ CC ρ (ga (i0 s + 1)) * q0 s = (∫ (a : Space), nz s * so s a * ρ a) / (4 * π)
    obtain ⟨e, a, b, c, -⟩ := L.2.1 s (mem_range.1 hs)
    --> e : ex (i0 s + 1) = 9 / 64;  a : dg (i0 s + 1) 1 = nx s;  b : dg (i0 s + 1) 2 = ny s
    --> c : dg (i0 s + 1) 3 = 0
    rw [CC, div_mul_eq_mul_div, ← integral_mul_const]; congr 2; ext x
    --> x : Space  ⊢ (∫ (y : Space), ρ x * ga (i0 s + 1) y / ‖x - y‖) * q0 s = nz s * so s x * ρ x
    have := hermiteGauss_coulomb (p := 9/64) (l := 0) (P := RN s) (C := x) (by norm_num)
    --> this : ∫ (x_1 : Space), 1 / ‖x_1 - x‖ * hermiteGauss (9 / 64) 0 (RN s - x_1) = 2 * π / (9 / 64) * hermiteCoulomb 0 (9 / 64) 0 (RN s - x)
    simp only [one_div_mul_eq_div, norm_sub_rev _ x, hc0] at this
    --> this : ∫ (x_1 : Space), … / ‖x - x_1‖ = 2 * π / (9 / 64) * boys 0 (9 / 64 * ‖x - RN s‖ ^ 2)
    simp only [mul_div_assoc, integral_const_mul, ga, gs_h, e, ga_c ⟨a,b,c⟩, this, so, softCoulomb_eq_boys, q0, show (3/8:ℝ)^2 = 9/64 by norm_num]
    --> ⊢ ρ x * (2 * (π / (9 / 64)) * boys 0 (9 / 64 * ‖x - RN s‖ ^ 2)) * (nz s * (27 / 512 / (π * √π))) = nz s * (2 * (3 / 8 / √π) * boys 0 (9 / 64 * ‖x - RN s‖ ^ 2)) * ρ x
    generalize boys _ _ = z; field_simp; /-> z : ℝ  ⊢ ρ x * 64 * z * nz s * 27 * 8 = ρ x * 9 * z * nz s * 512 * 3 -/ ring
  have e : ∫ x, VH x*ρ x = ip ρ h+2*∫ x, lc (range 6) nz so x*ρ x := by
    simp only [VH, add_mul, mul_assoc]; rw [integral_add (ipI th.rapid r).i ((so_l.mul_rapid r).integrable.const_mul 2), integral_const_mul, ipc]; /-> ⊢ (∫ (a : Space), h a * ρ a) + 2 * ∫ (a : Space), lc (range 6) nz so a * ρ a = ip h ρ + … -/ rfl
  have R := r.add (rσ.const_mul (-1/2))
  --> R : Rapid fun x => ρ x + -1 / 2 * σ x
  have D := dual (R.const_mul (16*π)) th
  --> D : 2 * ip (fun x => 16 * π * (ρ x + -1 / 2 * σ x)) h ≤ TT h h + CC (fun x => 16 * π * (ρ x + -1 / 2 * σ x)) fun x => 16 * π * (ρ x + -1 / 2 * σ x)
  rw [ipB.mul, CCB.mul, CCB.comm R (R.const_mul _), CCB.mul, CCB.sq r rσ, ipB.add r (rσ.const_mul _) th.rapid, ipB.mul, CCB.comm r rσ, d] at D
  --> D : 2 * (16 * π * (ip ρ h + -1 / 2 * ip σ h)) ≤ TT h h + 16 * π * (16 * π * (CC ρ ρ + 2 * (-1 / 2) * ((∫ (x : Space), lc (range 6) nz so x * ρ x) / (4 * π)) + (-1 / 2) ^ 2 * CC σ σ))
  rw [a, b, c, e]
  --> ⊢ (ip ρ h + 2 * ∫ (x : Space), lc (range 6) nz so x * ρ x) - TT h h / (32 * π) - ip σ h / 2 - 2 * π * CC σ σ ≤ 8 * π * CC ρ ρ
  linear_combination (norm := skip) 1/(32*π)*D
  --> ⊢ … + 1 / (32 * π) * (TT h h + 16 * π * (16 * π * (CC ρ ρ + 2 * (-1 / 2) * ((∫ (x : Space), lc (range 6) nz so x * ρ x) / (4 * π)) + (-1 / 2) ^ 2 * CC σ σ))) - (8 * π * CC ρ ρ + 1 / (32 * π) * (2 * (16 * π * (ip ρ h + -1 / 2 * ip σ h)))) ≤ 0
  apply le_of_eq; generalize (∫ x, lc (range 6) nz so x*ρ x) = z; field_simp; /-> z : ℝ  ⊢ 2 * (2 * ((ip ρ h + 2 * z) * 32 * π - TT h h) - 32 * π * ip σ h - 2 ^ 2 * 32 * π ^ 2 * CC σ σ) * 4 + (2 ^ 2 * TT h h * 4 + π * 16 ^ 2 * (2 ^ 2 * (π * CC ρ ρ * 4 + -z) + π * CC σ σ * 4)) - 2 ^ 2 * π * 4 * (32 * π * CC ρ ρ * 8 + 16 * (ip ρ h * 2 + -ip σ h)) = 2 ^ 2 * 32 * π * 4 * 0 -/ ring
include H K
lemma pery (GG : Grid.Facts) {u} (t : Trial u) (d : Differentiable ℝ u) (y) : wp (fun x => 1/‖x-y‖) u u+BF NB mB (el u) (be y)-BF NB mB (el u) (el u) ≤ hh u u+wp VH u u+cst*ip u u+rs y+
    par 7*∑ k : Fin 3, wp (rh k y) (fun x => u x-kn mG0 y x) (kn (mP k) y) := by
  obtain ⟨⟨n0, m0, m1, ep, kin⟩, cen, p1, p2, p3, -⟩ := L
  --> n0 : 0 < NR;  m0 : rm 0 = 0;  m1 : rm NR = 0;  ep : ∀ s < 7, 0 < r2 s
  --> kin : par 8 + 8 * ∑ s ∈ range 6, nz s * r2 s + 4 * r2 6 ≤ 1
  --> cen : ∀ s < 6, ex (i0 s + 1) = 9 / 64 ∧ dg (i0 s + 1) 1 = nx s ∧ dg (i0 s + 1) 2 = ny s ∧ dg (i0 s + 1) 3 = 0 ∧ ∀ m < NM, rc s m = 0 ∨ dg m 1 = nx s ∧ dg m 2 = ny s ∧ dg m 3 = 0
  --> p1 : ∀ s < 6, ∀ i < NR, -r0 s ≤ P1 s (rm i) (rm (i + 1)) 0 + ∑ k ∈ range 4, min 0 (P1 s (rm i) (rm (i + 1)) (k + 1))
  --> p2 : ∀ i < NR, -r0 6 ≤ P2 (rm i) (rm (i + 1)) 0 + ∑ k ∈ range 4, min 0 (P2 (rm i) (rm (i + 1)) (k + 1))
  --> p3 : (∀ i < 12000, 0 ≤ P3 (rm i) (rm (i + 1)) 0 + ∑ k ∈ range 4, min 0 (P3 (rm i) (rm (i + 1)) (k + 1))) ∧ (∀ j < NX, 0 < |xe j| ∧ 0 ≤ xw j) ∧ ∑ j ∈ range NX, xw j / |xe j| ≤ par 7 * rm 12000
  have r := t.rapid
  --> r : Rapid u
  have rad {W} (w : Weight W) (y) (s) (hs : s < 7) (h : ∀ x, 0 < ‖x-y‖ → -r0 s ≤ r2 s/‖x-y‖^2+ -1/‖x-y‖+W x) : wp (fun x => 1/‖x-y‖) u u ≤ wp W u u+r0 s*ip u u+r2 s*(4*TT u u) := by
    refine (wp_mono (W := fun x => W x+r0 s+r2 s*(1/‖x-y‖^2)) (by fun_prop) (by fun_prop) r y fun x hx => by linear_combination h x (norm_sub_pos_iff.2 hx)).trans ?_
    --> ⊢ wp (fun x => W x + r0 s + r2 s * (1 / ‖x - y‖ ^ 2)) u u ≤ wp W u u + r0 s * ip u u + r2 s * (4 * TT u u)
    rw [wp_add (by fun_prop) (by fun_prop) r r, wp_add w (.const _) r r, wp_c, wp_mul]
    --> ⊢ wp W u u + r0 s * ip u u + r2 s * wp (fun x => 1 / ‖x - y‖ ^ 2) u u ≤ …
    linarith [mul_le_mul_of_nonneg_left (hardy' t y) (ep s hs).le]
  have a := rad (WX_s y).weight y 6 (by simp) fun x hx => ((minorant_poles (r2 6) (-1) (.inl (ep 6 (by simp)))).add (.sum fun j _ => minorant_gaussian (xw j) (abs_nonneg (xe j)))).le p2 n0 m0.ge hx (m0.le.trans hx.le) (.inl m1)
  --> a : wp (fun x => 1 / ‖x - y‖) u u ≤ wp (WX y) u u + r0 6 * ip u u + r2 6 * (4 * TT u u)
  have b (s) (hs : s < 6) := rad ((so_w s).add (lc_s (s := range NM) (c := rc s) ga_s).weight) (RN s) s (by omega) fun x hx => by
    --> s : ℕ;  hs : s < 6;  x : Space;  hx : 0 < ‖x - RN s‖
    --> ⊢ -r0 s ≤ r2 s / ‖x - RN s‖ ^ 2 + -1 / ‖x - RN s‖ + (so s x + lc (range NM) (rc s) ga x)
    refine ((((minorant_poles (r2 s) (-1) (.inl (ep s (by omega)))).add (minorant_soft 1 (3/8))).add (.sum fun j _ => minorant_gaussian (rc s j) (ex_n j))).le (p1 s hs) n0 m0.ge hx (m0.le.trans hx.le) (.inl m1)).trans_eq ?_
    --> ⊢ … + 1 * softCoulomb (3 / 8) ‖x - RN s‖ + ∑ j ∈ range NM, rc s j * rexp (-ex j * ‖x - RN s‖ ^ 2) = r2 s / ‖x - RN s‖ ^ 2 + -1 / ‖x - RN s‖ + …
    rw [one_mul, add_assoc]; congr 2; refine sum_congr rfl fun m hm => ?_
    --> m : ℕ;  hm : m ∈ range NM  ⊢ rc s m * rexp (-ex m * ‖x - RN s‖ ^ 2) = rc s m * ga m x
    rcases (cen s hs).2.2.2.2 m (mem_range.1 hm) with h | h; simp [h]; /-> h : dg m 1 = nx s ∧ dg m 2 = ny s ∧ dg m 3 = 0 -/ simp only [ga, gs, ga_c h]
  --> b : ∀ s < 6, wp (fun x => 1 / ‖x - RN s‖) u u ≤ wp (fun x => so s x + lc (range NM) (rc s) ga x) u u + r0 s * ip u u + r2 s * (4 * TT u u)
  have B := sum_le_sum fun s (hs : s ∈ range 6) => mul_le_mul_of_nonneg_left (b s (mem_range.1 hs)) (show 0 ≤ nz s by unfold nz; /-> ⊢ 0 ≤ ↑(if s = 0 then 5 else if s = 1 then 1 else if s = 2 then 4 else if s = 3 then 6 else if s = 4 then 4 else 1) -/ split_ifs <;> norm_num)
  --> B : ∑ i ∈ range 6, nz i * wp (fun x => 1 / ‖x - RN i‖) u u ≤ ∑ i ∈ range 6, nz i * (wp (fun x => so i x + lc (range NM) (rc i) ga x) u u + r0 i * ip u u + r2 i * (4 * TT u u))
  rw [← wp_lc (by intro; fun_prop) r r] at B
  --> B : wp (lc (range 6) nz fun i x => 1 / ‖x - RN i‖) u u ≤ …
  simp only [wp_add (so_w _) (lc_s ga_s).weight r r, wp_lc (fun _ => (ga_s _).weight) r r, mul_add, sum_add_distrib, ← mul_assoc, ← sum_mul] at B
  --> B : … ≤ ∑ x ∈ range 6, nz x * wp (so x) u u + ∑ x ∈ range 6, nz x * ∑ i ∈ range NM, rc x i * wp (ga i) u u + (∑ i ∈ range 6, nz i * r0 i) * ip u u + (∑ i ∈ range 6, nz i * r2 i) * 4 * TT u u
  have c : wp (Wt 1) u u-wp (Wt 2) u u+wp (Wt 4) u u+wp (Wt 5) u u = 2*∑ s ∈ range 6, nz s*∑ m ∈ range NM, rc s m*wp (ga m) u u := by
    simp only [Wt_e _ r r, ← sum_sub_distrib, ← sum_add_distrib, mul_sum]; rw [sum_comm]; congr! 1; simp [co, sum_range_succ]; /-> x✝ : ℕ;  a✝ : x✝ ∈ range NM  ⊢ (long) -/ ring
  have v : wp VH u u+co 5 0*ip u u = wp (Wt 5) u u+2*∑ s ∈ range 6, nz s*wp (so s) u u := by
    unfold VH; rw [wp_add (lc_r ga_r).weight (so_l.const_mul 2) r r, wp_mul, wp_lc so_w r r, wp_lc (fun _ => (ga_s _).weight) r r, Wt_e _ r r]
    --> ⊢ ∑ i ∈ range (NM - 1), co 5 (i + 1) * wp (ga (i + 1)) u u + 2 * ∑ i ∈ range 6, nz i * wp (so i) u u + co 5 0 * ip u u = ∑ m ∈ range NM, co 5 m * wp (ga m) u u + …
    conv_rhs => rw [← Nat.sub_add_cancel (show 1 ≤ NM from K.1.1), sum_range_succ', funext ga0, wp1]
    --> ⊢ … = ∑ k ∈ range (NM - 1), co 5 (k + 1) * wp (ga (k + 1)) u u + co 5 0 * ip u u + …
    ring
  have tp := kn_t mG0 y
  --> tp : Trial (kn mG0 y)
  have tU := t.sub tp
  --> tU : Trial fun x => u x - kn mG0 y x
  have e := wp_mono (W := fun x => par 7*(1/‖x-y‖)) (WX_s y).weight (by fun_prop) tU.rapid y fun x hx => by
    --> x : Space;  hx : x ≠ y  ⊢ WX y x ≤ par 7 * (1 / ‖x - y‖)
    have hx := norm_sub_pos_iff.2 hx
    --> hx : 0 < ‖x - y‖
    rcases le_total (rm 12000) ‖x-y‖ with far | near
    --> far : rm 12000 ≤ ‖x - y‖
    · have k := p3.2.2.trans (mul_le_mul_of_nonneg_left far (parp H 7).le)
      --> k : ∑ j ∈ range NX, xw j / |xe j| ≤ par 7 * ‖x - y‖
      refine le_trans ?_ ((div_le_div_of_nonneg_right k (pow_pos hx 2).le).trans_eq (by field_simp))
      --> ⊢ WX y x ≤ (∑ j ∈ range NX, xw j / |xe j|) / ‖x - y‖ ^ 2
      unfold WX lc; rw [sum_div]; refine Finset.sum_le_sum (N := ℝ) fun j hj => ?_
      --> j : ℕ;  hj : j ∈ range NX
      --> ⊢ xw j * (fun t x => rexp (-|xe t| * ‖x - y‖ ^ 2)) j x ≤ xw j / |xe j| / ‖x - y‖ ^ 2
      obtain ⟨j1, j2⟩ := p3.2.1 j (mem_range.1 hj)
      --> j1 : 0 < |xe j|;  j2 : 0 ≤ xw j
      rw [div_div, div_eq_mul_inv]; refine mul_le_mul_of_nonneg_left ?_ j2
      --> ⊢ (fun t x => rexp (-|xe t| * ‖x - y‖ ^ 2)) j x ≤ (|xe j| * ‖x - y‖ ^ 2)⁻¹
      simp only [neg_mul, exp_neg]
      --> ⊢ (rexp (|xe j| * ‖x - y‖ ^ 2))⁻¹ ≤ (|xe j| * ‖x - y‖ ^ 2)⁻¹
      exact inv_anti₀ (mul_pos j1 (pow_pos hx 2)) ((le_add_of_nonneg_right zero_le_one).trans (add_one_le_exp _))
    --> near : ‖x - y‖ ≤ rm 12000
    have := ((minorant_poles 0 (par 7) (.inr ⟨rfl, (parp H 7).le⟩)).add (.sum fun j _ => minorant_gaussian (-xw j) (abs_nonneg (xe j)))).le p3.1 (by norm_num) m0.ge hx (m0.le.trans hx.le) (.inr near)
    --> this : 0 ≤ 0 / ‖x - y‖ ^ 2 + par 7 / ‖x - y‖ + ∑ j ∈ range NX, -xw j * rexp (-|xe j| * ‖x - y‖ ^ 2)
    simp only [neg_mul (xw _), sum_neg_distrib] at this; unfold WX lc; /-> this : 0 ≤ 0 / ‖x - y‖ ^ 2 + par 7 / ‖x - y‖ + -∑ x_1 ∈ range NX, xw x_1 * rexp (-|xe x_1| * ‖x - y‖ ^ 2)  ⊢ ∑ i ∈ range NX, xw i * (fun t x => rexp (-|xe t| * ‖x - y‖ ^ 2)) i x ≤ par 7 * (1 / ‖x - y‖) -/ linear_combination this
  --> e : (wp (WX y) (fun x => u x - kn mG0 y x) fun x => u x - kn mG0 y x) ≤ wp (fun x => par 7 * (1 / ‖x - y‖)) (fun x => u x - kn mG0 y x) fun x => u x - kn mG0 y x
  rw [wp_mul, (wpB (WX_s y).weight).sqs r tp.rapid, (wpB (WX_s y).weight).comm r tp.rapid] at e
  --> e : wp (WX y) u u - 2 * wp (WX y) (kn mG0 y) u + wp (WX y) (kn mG0 y) (kn mG0 y) ≤ par 7 * wp (fun x => 1 / ‖x - y‖) (fun x => u x - kn mG0 y x) fun x => u x - kn mG0 y x
  have f := hyd (P := fun k => kn (mP k) y) (par 7) tU (fun _ => cv_r _) (Wt_s 3) (Wt_s 2) y (thv H GG)
  --> f : (par 7 * wp (fun x => 1 / ‖x - y‖) (fun x => u x - kn mG0 y x) fun x => u x - kn mG0 y x) ≤ ((∑ k, wp (Wt 3) (fun x => pd (unit k) (fun x => u x - kn mG0 y x) x + kn (mP ↑k) y x) fun x => pd (unit k) (fun x => u x - kn mG0 y x) x + kn (mP ↑k) y x) + wp (Wt 2) (fun x => u x - kn mG0 y x) fun x => u x - kn mG0 y x) + par 7 * ∑ k, wp (rh k y) (fun x => u x - kn mG0 y x) (kn (mP ↑k) y)
  have tq := kn_t mG1 y
  --> tq : Trial (kn mG1 y)
  have dq : Differentiable ℝ (kn mG1 y) := cv_d _
  have σ := parp H 5
  --> σ : 0 < par 5
  have g := mul_le_mul_of_nonneg_left (dual ((Ry_r y).const_mul (1/par 5)) (t.add (tq.const_mul (-1)))) σ.le
  --> g : par 5 * (2 * ip (fun x => 1 / par 5 * Ry y x) fun x => u x + -1 * kn mG1 y x) ≤ par 5 * ((TT (fun x => u x + -1 * kn mG1 y x) fun x => u x + -1 * kn mG1 y x) + CC (fun x => 1 / par 5 * Ry y x) fun x => 1 / par 5 * Ry y x)
  have R {g} (r : Rapid g) : ip g (Ry y) = wp (WX y) (kn mG0 y) g-ip (kn mD y) g := by
    rw [ipc, wpip]; /-> ⊢ ip (Ry y) g = ip (fun x => WX y x * kn mG0 y x) g - ip (kn mD y) g -/ exact ipB.sub (by unfold kn; fun_prop) (cv_r _) r
  rw [ipB.mul, CCB.mul, CCB.comm (Ry_r y) ((Ry_r y).const_mul _), CCB.mul, TT_sq t tq d dq, ipc, ipB.add r (tq.rapid.const_mul _) (Ry_r y), ipB.mul, R r, R tq.rapid, TTc u (kn _ _), mul_left_comm, mul_add (par 5), one_div, mul_inv_cancel_left₀ σ.ne', mul_inv_cancel_left₀ σ.ne'] at g
  --> g : 2 * (wp (WX y) (kn mG0 y) u - ip (kn mD y) u + -1 * (wp (WX y) (kn mG0 y) (kn mG1 y) - ip (kn mD y) (kn mG1 y))) ≤ par 5 * (TT u u + 2 * -1 * TT (kn mG1 y) u + (-1) ^ 2 * TT (kn mG1 y) (kn mG1 y)) + (par 5)⁻¹ * CC (Ry y) (Ry y)
  have S := step GG H K t d (be y)
  simp only [hh, rs, cst, VN, kn] at e f g ⊢
  --> e : wp (WX y) u u - 2 * wp (WX y) (cv (mv mG0 (be y))) u + wp (WX y) (cv (mv mG0 (be y))) (cv (mv mG0 (be y))) ≤ par 7 * wp (fun x => 1 / ‖x - y‖) (fun x => u x - cv (mv mG0 (be y)) x) fun x => u x - cv (mv mG0 (be y)) x
  --> g : 2 * (wp (WX y) (cv (mv mG0 (be y))) u - ip (cv (mv mD (be y))) u + -1 * (wp (WX y) (cv (mv mG0 (be y))) (cv (mv mG1 (be y))) - ip (cv (mv mD (be y))) (cv (mv mG1 (be y))))) ≤ par 5 * (TT u u + 2 * -1 * TT (cv (mv mG1 (be y))) u + (-1) ^ 2 * TT (cv (mv mG1 (be y))) (cv (mv mG1 (be y)))) + (par 5)⁻¹ * CC (Ry y) (Ry y)
  --> ⊢ (long)
  linear_combination a+2*B-c-v+e+f+g+S+mul_le_mul_of_nonneg_right kin (TT0 u)
end
lemma kn_p (M) : Rapid fun z : Space × Space => kn M z.1 z.2 := by
  simp only [kn, cv, lc, mv, be, sum_mul, mul_assoc]; /-> ⊢ Rapid fun z => ∑ i ∈ range NB, ∑ x ∈ range NB, M i x * (ch x z.1 * ch i z.2) -/ fun_prop
lemma lower_le (GG : Grid.Facts) (H : Res.Facts) (K : Step.Facts) (L : Low.Facts) : ∀ E ∈ ES, lower ≤ E := by
  rintro _ ⟨n, w, φ, ⟨⟨T, on⟩, w01, tr⟩, rfl⟩
  --> n : ℕ;  w : Fin n → ℝ;  φ : Fin n → Space → ℝ
  --> T : ∀ (i : Fin n), ContDiff ℝ (↑⊤) (φ i) ∧ HasCompactSupport (φ i)
  --> on : ∀ (i j : Fin n), ∫ (r : Space), φ i r * φ j r = if i = j then 1 else 0
  --> w01 : ∀ (i : Fin n), 0 ≤ w i ∧ w i ≤ 1;  tr : 2 * ∑ i, w i = ↑21  ⊢ lower ≤ muller nuclei w φ
  have t (i) := Test.trial ⟨(T i).1, (T i).2⟩
  --> t : ∀ (i : Fin n), Trial (φ i)
  have d (i) := Test.differentiable ⟨(T i).1, (T i).2⟩
  --> d : ∀ (i : Fin n), Differentiable ℝ (φ i)
  have r (i) := (t i).rapid
  --> r : ∀ (i : Fin n), Rapid (φ i)
  change ∀ i j, ip (φ i) (φ j) = _ at on
  --> on : ∀ (i j : Fin n), ip (φ i) (φ j) = if i = j then 1 else 0
  let u (y : Space) := lc univ (fun i => √(w i)*φ i y) φ
  have Q (M : Fin n → Fin n → ℝ) : HasI (fun y => ∑ i, √(w i)*φ i y*∑ j, M i j*(√(w j)*φ j y)) (∑ i, w i*M i i) := by
    refine (HasI.sum univ fun i => .sum univ fun j => (ipI (r i) (r j)).mul (√(w i)*√(w j)*M i j)).to (fun y => ?_) ?_
    --> y : Space  ⊢ … = ∑ i, ∑ i_1, √(w i) * √(w i_1) * M i i_1 * (φ i y * φ i_1 y)
    · simp only [mul_sum]; congr! 2; /-> x✝¹ : Fin n;  a✝¹ : x✝¹ ∈ univ;  x✝ : Fin n;  a✝ : x✝ ∈ univ  ⊢ √(w x✝¹) * φ x✝¹ y * (M x✝¹ x✝ * (√(w x✝) * φ x✝ y)) = √(w x✝¹) * √(w x✝) * M x✝¹ x✝ * (φ x✝¹ y * φ x✝ y) -/ ring
    --> ⊢ ∑ i, w i * M i i = ∑ i, ∑ i_1, √(w i) * √(w i_1) * M i i_1 * ip (φ i) (φ i_1)
    · simp [on, mul_self_sqrt (w01 _).1]
  have I1 := (Q fun i j => hh (φ i) (φ j)).to (g := fun y => hh (u y) (u y)) (fun _ => hh_lr t d) rfl
  --> I1 : HasI (fun y => hh (u y) (u y)) (∑ i, w i * hh (φ i) (φ i))
  have I2 := (Q fun i j => wp VH (φ i) (φ j)).to (g := fun y => wp VH (u y) (u y)) (fun _ => (wpB VH_w).lr r r) rfl
  --> I2 : HasI (fun y => wp VH (u y) (u y)) (∑ i, w i * wp VH (φ i) (φ i))
  have I3 := (Q fun i j => ip (φ i) (φ j)).to (g := fun y => ip (u y) (u y)) (b := 21/2) (fun _ => ipB.lr r r) (by simp [on]; push_cast at tr; /-> tr : 2 * ∑ i, w i = 21  ⊢ 21 / 2 = ∑ x, w x -/ linarith)
  --> I3 : HasI (fun y => ip (u y) (u y)) (21 / 2)
  have I4 := (Q fun i j => BF NB mB (el (φ i)) (el (φ j))).to (g := fun y => BF NB mB (el (u y)) (el (u y))) (fun _ => by
    --> x✝ : Space
    --> ⊢ BF NB mB (el (u x✝)) (el (u x✝)) = ∑ i, √(w i) * φ i x✝ * ∑ j, BF NB mB (el (φ i)) (el (φ j)) * (√(w j) * φ j x✝)
    simp only [BF, el, u, ipB.r r (ch_r _), sum_mul]; simp only [mul_sum, sum_mul, sum_comm (s := (univ : Finset (Fin n))) (t := range NB)]; congr! 4; ring) rfl
  --> I4 : HasI (fun y => BF NB mB (el (u y)) (el (u y))) (∑ i, w i * BF NB mB (el (φ i)) (el (φ i)))
  have I5 : HasI (fun y => BF NB mB (el (u y)) (be y)) (∑ i, √(w i)*BF NB mB (el (φ i)) (el (φ i))) := by
    refine (HasI.sum univ fun i => .mul (.sum (range NB) fun a => .mul (.sum (range NB) fun b => (ipI (ch_r b) (r i)).mul (mB a b)) (el (φ i) a)) √(w i)).to (fun y => ?_) rfl
    --> y : Space
    --> ⊢ BF NB mB (el (u y)) (be y) = ∑ i, √(w i) * ∑ i_1 ∈ range NB, el (φ i) i_1 * ∑ i_2 ∈ range NB, mB i_1 i_2 * (ch i_2 y * φ i y)
    simp only [BF, el, u, ipB.r r (ch_r _), sum_mul, mul_sum, be, sum_comm (s := (univ : Finset (Fin n))) (t := range NB)]; congr! 3; /-> a✝² : x✝² ∈ range NB;  a✝¹ : x✝¹ ∈ range NB;  x✝ : Fin n;  a✝ : x✝ ∈ univ  ⊢ ip (ch x✝²) (φ x✝) * (√(w x✝) * φ x✝ y) * (mB x✝² x✝¹ * ch x✝¹ y) = √(w x✝) * (ip (ch x✝²) (φ x✝) * (mB x✝² x✝¹ * (ch x✝¹ y * φ x✝ y))) -/ ring
  have up : Rapid fun z : Space × Space => u z.1 z.2 := by simp only [u, lc, mul_assoc]; /-> ⊢ Rapid fun z => ∑ x, √(w x) * (φ x z.1 * φ x z.2) -/ fun_prop
  have us (x y) : u x y = u y x := sum_congr rfl fun _ _ => mul_right_comm ..
  have : (volume : Measure (Space × Space)).IsAddHaarMeasure := Measure.prod.instIsAddHaarMeasure _ _
  have W : Weight fun z : Space × Space => 1/‖z.2-z.1‖ := by simpa [norm_sub_rev] using Weight.inv_norm (Onto.fst_sub_snd (E := Space))
  have I6 : HasI (fun y => wp (fun x => 1/‖x-y‖) (u y) (u y)) (4*π*xc fun x y => ∑ i, √(w i)*(φ i x*φ i y)) := by
    refine ⟨Integrable.integral_prod_left (μ := volume) (ν := volume) (W.mul_rapid (up.mul_slow up.slow)).integrable, ?_⟩
    --> ⊢ ∫ (x : Space), wp (fun x_1 => 1 / ‖x_1 - x‖) (u x) (u x) = 4 * π * xc fun x y => ∑ i, √(w i) * (φ i x * φ i y)
    rw [xc, mul_div_cancel₀ _ (by positivity)]; congr 1; ext y; unfold wp; congr 1; ext x; simp only [u, lc, mul_assoc, norm_sub_rev x]; /-> y x : Space  ⊢ 1 / ‖y - x‖ * ((∑ x_1, √(w x_1) * (φ x_1 y * φ x_1 x)) * ∑ x_1, √(w x_1) * (φ x_1 y * φ x_1 x)) = (∑ i, √(w i) * (φ i y * φ i x)) ^ 2 / ‖y - x‖ -/ ring
  have I7 (k : Fin 3) : HasI (fun y => wp (rh k y) (fun x => u y x-kn mG0 y x) (kn (mP k) y)) 0 := by
    have I : Integrable (fun z : Space × Space => rh k z.1 z.2*((u z.1 z.2-kn mG0 z.1 z.2)*kn (mP k) z.1 z.2)) (volume.prod volume) :=
      ((W.mul_slow (g := fun z => z.2 k-z.1 k) (Tempered.slow (by fun_prop))).mul_rapid ((up.sub (kn_p _)).mul_slow (kn_p _).slow)).integrable
    refine ⟨I.integral_prod_left, ?_⟩
    --> ⊢ ∫ (x : Space), wp (rh k x) (fun x_1 => u x x_1 - kn mG0 x x_1) (kn (mP ↑k) x) = 0
    rw [← CharZero.eq_neg_self_iff]; simp only [wp, ← integral_neg]; rw [integral_integral_swap I]; congr 1; ext x; congr 1; ext y
    --> x y : Space
    --> ⊢ rh k y x * ((u y x - kn mG0 y x) * kn (mP ↑k) y x) = -(rh k x y * ((u x y - kn mG0 x y) * kn (mP ↑k) x y))
    rw [us, kn_s (M := mG0) (by simp [mG0, and_comm, add_comm]), kn_s (M := mP k) (by simp [mP, max_comm, min_comm])]
    --> ⊢ rh k y x * ((u x y - kn mG0 x y) * kn (mP ↑k) x y) = -(rh k x y * ((u x y - kn mG0 x y) * kn (mP ↑k) x y))
    simp only [rh, norm_sub_rev x, PiLp.sub_apply]; /-> ⊢ 1 / ‖y - x‖ * (x.ofLp k - y.ofLp k) * … = -(1 / ‖y - x‖ * (y.ofLp k - x.ofLp k) * …) -/ ring
  have M := ((I6.add I5).sub I4).le ((((I1.add I2).add (I3.mul cst)).add (rs_i H.1.2.2.1)).add ((HasI.sum univ I7).mul (par 7))) fun y => pery H K L GG (lc_t t) (lc_d d) y
  --> M : (4 * π * xc fun x y => ∑ i, √(w i) * (φ i x * φ i y)) + ∑ i, √(w i) * BF NB mB (el (φ i)) (el (φ i)) - ∑ i, w i * BF NB mB (el (φ i)) (el (φ i)) ≤ ∑ i, w i * hh (φ i) (φ i) + ∑ i, w i * wp VH (φ i) (φ i) + cst * (21 / 2) + rest + par 7 * ∑ i, 0
  have P := sum_le_sum fun i (_ : i ∈ univ) => mul_le_mul_of_nonneg_right (show w i ≤ √(w i) from le_sqrt_of_sq_le (by nlinarith [w01 i])) (show 0 ≤ BF NB mB _ _ from BF_p K.1.2.2 (el (φ i)))
  --> P : ∑ i, w i * BF NB mB (el (φ i)) (el (φ i)) ≤ ∑ i, √(w i) * BF NB mB (el (φ i)) (el (φ i))
  have D := hart L (ρ := lc univ w fun i => mu (φ i) (φ i)) (by fun_prop)
  --> D : (∫ (x : Space), VH x * lc univ w (fun i => mu (φ i) (φ i)) x) - hT / (32 * π) - hL / 2 - 2 * π * hC ≤ 8 * π * CC (lc univ w fun i => mu (φ i) (φ i)) (lc univ w fun i => mu (φ i) (φ i))
  rw [((HasI.sum univ fun i => HasI.mul (a := wp VH (φ i) (φ i)) ⟨(VH_w.mul_rapid ((r i).mul_slow (t i).slow)).integrable, rfl⟩ (w i)).to (g := fun x => VH x*lc univ w (fun i => mu (φ i) (φ i)) x) (fun x => by simp only [lc, mu, mul_sum, mul_left_comm (VH x) (w _)]) rfl).e] at D
  --> D : ∑ i, w i * wp VH (φ i) (φ i) - hT / (32 * π) - hL / 2 - 2 * π * hC ≤ …
  rw [xc_d _ t, sum_const_zero] at M
  --> M : 4 * π * ∑ i, ∑ j, √(w i) * √(w j) * CC (mu (φ i) (φ j)) (mu (φ i) (φ j)) + … - … ≤ … + par 7 * 0
  simp only [mull w φ t, lower, sqrt_mul (w01 _).1]; /-> ⊢ enn - rest - 21 / 2 * cst - hT / (32 * π) - hL / 2 - 2 * π * hC ≤ enn + ∑ i, w i * hh (φ i) (φ i) + 8 * π * CC (lc univ w fun i => mu (φ i) (φ i)) (lc univ w fun i => mu (φ i) (φ i)) - 4 * π * ∑ x, ∑ x_1, √(w x) * √(w x_1) * CC (mu (φ x) (φ x_1)) (mu (φ x) (φ x_1)) -/ linarith
lemma final (GG : Grid.Facts) (U : Up.Facts) (H : Res.Facts) (K : Step.Facts) (L : Low.Facts) {a b} (ha : a ≤ lower) (hb : upper < b) : Claim a ∧ ¬Claim b := by
  obtain ⟨E, m, h⟩ := upper_lt U hb
  --> E : ℝ;  m : E ∈ ES;  h : E < b
  exact ⟨ha.trans (le_csInf ⟨E, m⟩ (lower_le GG H K L)), not_le.2 ((csInf_le ⟨lower, lower_le GG H K L⟩ m).trans_lt h)⟩
end Mu
end
end

-- Module Main
def Main.Facts : Prop :=
  (((-(97.3205 : ℝ)) ≤ (Numerics.«lower»)) ∧ ((Numerics.«upper») < (-(93.8875 : ℝ)))) ∧
  True
theorem Facts.Up (h : _root_.Facts) : Up.Facts :=
  ⟨h.1, h.2.1, trivial⟩
theorem Facts.Grid (h : _root_.Facts) : Grid.Facts :=
  ⟨h.2.2.1, h.2.2.2.1, trivial⟩
theorem Facts.Res (h : _root_.Facts) : Res.Facts :=
  ⟨h.2.2.2.2.1, h.2.2.2.2.2.1, h.2.2.2.2.2.2.1, h.2.2.2.2.2.2.2.1, h.2.2.2.2.2.2.2.2.1, trivial⟩
theorem Facts.Step (h : _root_.Facts) : Step.Facts :=
  ⟨h.2.2.2.2.2.2.2.2.2.1, h.2.2.2.2.2.2.2.2.2.2.1, trivial⟩
theorem Facts.Low (h : _root_.Facts) : Low.Facts := …  -- left out, as it's much like another proof
theorem Facts.Main (h : _root_.Facts) : Main.Facts :=
  ⟨h.2.2.2.2.2.2.2.2.2.2.2.2.2.2.2.2.1, trivial⟩
section
theorem main : Facts → Claim (-97.3205) ∧ ¬Claim (-93.8875) := fun h => Mu.final h.Grid h.Up h.Res h.Step h.Low h.Main.1.1 h.Main.1.2
end
```
